# The free energy of CrCl: bounds proved in Lean

## Problem

I want rigorous lower and upper bounds on the Helmholtz free energy of CrCl with its nuclei 4.228 bohr apart in a cavity, −T log Tr exp(−H/T), in hartree. The temperature T is 0.1 hartree, and the trace runs over all states of exactly 41 electrons, with all their spin states. A hard wall, on which the wave function vanishes, keeps the electrons inside a box about the origin, where |x|, |y| and |z| are below 2.9, 4.1 and 4.8 bohr. Otherwise the Hamiltonian is the nonrelativistic Coulomb one, with fixed point nuclei, and the energy includes their repulsion. The Lean file below gives their positions in bohr.

## Result

The exact value is between -1590.4731 and -1499.02. The bounds differ by 5.8% of the size of the lower one.

## The claim in Lean 4

```lean
import Mathlib

open MeasureTheory

abbrev Space := EuclideanSpace ℝ (Fin 3)

/-- `N` quantum particles: their masses, their potential energy, and a condition on their wave function. -/
structure Particles (N : ℕ) where
  mass : Fin N → ℝ
  potential : (Fin N → Space) → ℝ
  Allowed : ((Fin N → Space) → ℝ) → Prop

def Particles.IsState {N : ℕ} (S : Particles N) (ψ : (Fin N → Space) → ℝ) : Prop :=
  ContDiff ℝ (⊤ : ℕ∞) ψ ∧ HasCompactSupport ψ ∧ S.Allowed ψ ∧ ∫ x, ψ x ^ 2 = 1

noncomputable def kinetic {N : ℕ} (mass : Fin N → ℝ) (ψ : (Fin N → Space) → ℝ)
    (x : Fin N → Space) : ℝ :=
  ∑ i, ∑ k, fderiv ℝ ψ x (Pi.single i (EuclideanSpace.single k 1)) ^ 2 / (2 * mass i)

noncomputable def Particles.energy {N : ℕ} (S : Particles N) (ψ : (Fin N → Space) → ℝ) : ℝ :=
  ∫ x, (kinetic S.mass ψ x + S.potential x * ψ x ^ 2)

noncomputable def Particles.groundEnergy {N : ℕ} (S : Particles N) : ℝ :=
  sInf (S.energy '' {ψ | S.IsState ψ})

/-- The Pauli principle for electrons, of which the first `up` have spin up and the rest spin down. -/
def Pauli {N : ℕ} (up : ℕ) (ψ : (Fin N → Space) → ℝ) : Prop :=
  ∀ i j : Fin N, i ≠ j → (i.val < up ↔ j.val < up) → ∀ x, ψ (x ∘ Equiv.swap i j) = -ψ x

/-- The Coulomb energy of electrons at `x`, among nuclei given as (charge, position). -/
noncomputable def coulomb {N : ℕ} (nuclei : List (ℝ × Space)) (x : Fin N → Space) : ℝ :=
  ∑ i, ((∑ j ∈ Finset.Iio i, 1 / ‖x i - x j‖) - (nuclei.map fun n => n.1 / ‖x i - n.2‖).sum)

/-- The Coulomb repulsion of the nuclei, with each pair counted once. -/
noncomputable def nuclearRepulsion : List (ℝ × Space) → ℝ
  | [] => 0
  | n :: rest => (rest.map fun m => n.1 * m.1 / ‖n.2 - m.2‖).sum + nuclearRepulsion rest

/-- `N` electrons, `up` of them with spin up, among fixed nuclei. -/
noncomputable def molecule (N up : ℕ) (nuclei : List (ℝ × Space)) : Particles N where
  mass _ := 1
  potential x := coulomb nuclei x + nuclearRepulsion nuclei
  Allowed := Pauli up

/-- The same particles, with a further condition on their wave function. -/
def Particles.restrict {N : ℕ} (S : Particles N) (P : ((Fin N → Space) → ℝ) → Prop) : Particles N :=
  { S with Allowed := fun ψ => S.Allowed ψ ∧ P ψ }

/-- The same particles, with `V` added to their potential energy. -/
def Particles.perturb {N : ℕ} (S : Particles N) (V : (Fin N → Space) → ℝ) : Particles N :=
  { S with potential := fun x => S.potential x + V x }

/-- The energy levels, by the min-max principle. They are counted from 0, with multiplicity. -/
noncomputable def Particles.level {N : ℕ} (S : Particles N) (k : ℕ) : ℝ :=
  sInf {E | ∃ ψ : Fin (k + 1) → (Fin N → Space) → ℝ, ∀ c : Fin (k + 1) → ℝ, ∑ a, c a ^ 2 = 1 →
    S.IsState (∑ a, c a • ψ a) ∧ S.energy (∑ a, c a • ψ a) ≤ E}

noncomputable def mean {N : ℕ} (f ψ : (Fin N → Space) → ℝ) : ℝ :=
  ∫ x, f x * ψ x ^ 2

/-- The value of `A` in the ground state, or its least value if there are several: the lower limit of
`A ψ` as the energy of `ψ` tends to the lowest. -/
noncomputable def Particles.groundValue {N : ℕ} (S : Particles N) (A : ((Fin N → Space) → ℝ) → ℝ) : ℝ :=
  sSup {a | ∃ ε > 0, ∀ ψ, S.IsState ψ → S.energy ψ ≤ S.groundEnergy + ε → a ≤ A ψ}

/-- The same particles, kept inside `region` by a hard wall. -/
def Particles.confine {N : ℕ} (S : Particles N) (region : Set Space) : Particles N :=
  S.restrict fun ψ => ∀ x, ψ x ≠ 0 → ∀ i, x i ∈ region

/-- The trace of exp(-H / T), as a supremum over finite orthonormal families of states. -/
noncomputable def Particles.partitionFunction {N : ℕ} (S : Particles N) (T : ℝ) : ℝ :=
  sSup {Z | ∃ (n : ℕ) (ψ : Fin n → (Fin N → Space) → ℝ), (∀ a, S.IsState (ψ a)) ∧
    (∀ a b, a ≠ b → ∫ x, ψ a x * ψ b x = 0) ∧ Z = ∑ a, Real.exp (-S.energy (ψ a) / T)}

noncomputable def nuclei : List (ℝ × Space) :=
  [(24, !₂[0, 0, -1.753]), (17, !₂[0, 0, 2.475])]

def region : Set Space :=
  {r | |r 0| < 2.9 ∧ |r 1| < 4.1 ∧ |r 2| < 4.8}

noncomputable def quantity : ℝ :=
  -0.1 * Real.log (∑ up ∈ Finset.range 42,
    ((molecule 41 up nuclei).confine region).partitionFunction 0.1)

def Claim (bound : ℝ) : Prop :=
  bound ≤ quantity
```

## Numerical facts

These assertions were checked in ball arithmetic. The proof assumes them, as the proposition `Facts` about exact real numbers, with their definitions in the namespace `Numerics`. A body of `...` stands for an array in the certificate.

```python
bits = 64
def al(a: Nat) -> Real: ...
def ce(a: Nat, k: Nat) -> Real: ...
def raw(i: Nat, a: Nat) -> Real: ...
def kk() -> Real: ...
def nb() -> Nat: ...
def tt(t: Nat) -> Real: ...
def lng(t: Nat) -> Nat: ...
def be(t: Nat, c: Nat, j: Nat) -> Real: ...
def co(t: Nat, c: Nat, j: Nat) -> Real: ...
def ga(c: Nat, j: Nat) -> Real: ...
def rad(c: Nat) -> Real: ...
def ng() -> Nat: ...
def nc() -> Nat: ...
def cc(j: Nat) -> Nat: ...
def cl(j: Nat) -> Nat: ...
def cn(j: Nat) -> Nat: ...
def ck(j: Nat) -> Real: ...
def cv(j: Nat) -> Real: ...
def yy(j: Nat, i: Nat) -> Real: ...
def nd(j: Nat, i: Nat) -> Nat: ...
def rj(k: Nat, c: Nat, l: Nat) -> Nat: ...
def rk(k: Nat) -> Real: ...
def rv(k: Nat) -> Real: ...
def rf(k: Nat) -> Nat: ...
def nk() -> Nat: ...
def mu() -> Real: ...
def ZZ(c: Nat) -> Real:
    return 24 if c == 0 else 17
def pos(c: Nat, k: Nat) -> Real:
    return (-1.753 if c == 0 else 2.475) if k == 2 else 0
def side(k: Nat) -> Real:
    return 2.9 if k == 0 else (4.1 if k == 1 else 4.8)
def ov(a: Real, b: Real, d: Real) -> Real:
    return sqrt(pi/(a+b))**3*exp(-(a*b/(a+b))*d**2)
def tau(t: Nat) -> Real:
    return 2*((tt(t)**2+tt(t)*tt(t+1)+tt(t+1)**2)/3)
@table(120)
def nn(t: Nat) -> Real:
    return ov(tau(t),tau(t),0)
@table(120)
def wt(t: Nat) -> Real:
    return 2/sqrt(pi)*(tt(t+1)-tt(t))/nn(t)
def ph(t: Nat, c: Nat, r: Real) -> Real:
    return sum(co(t,c,j)*ov(tau(t),be(t,c,j),r) for j in range(2))
def PP(c: Nat, r: Real) -> Real:
    return sum(wt(t)*(ph(t,c,r)-nn(t)/4 if lng(t) == 1 else max(ph(t,c,r)-nn(t)/2,0)) for t in range(120))
def ss(t: Nat) -> Real:
    return sum(co(t,c,i)*co(t,d,j)*ov(be(t,c,i),be(t,d,j),0 if c == d else 4.228) for c in range(2) for i in range(2) for d in range(2) for j in range(2))
def GG(c: Nat, r: Real) -> Real:
    return ga(c,0)+ga(c,1)/r+ga(c,2)/r**3+ga(c,3)/r**6
def gr(c: Nat, i: Nat) -> Real:
    return rad(c)*(real(i)/ng())**2
def go(c: Nat, i: Nat) -> Real:
    return rad(c)+(9-rad(c))*(real(i)/ng())**2
@table(2,ng())
def VV(c: Nat, i: Nat) -> Real:
    return PP(c,gr(c,i+1))-GG(1-c,4.228-gr(c,i+1))
def qq(c: Nat, i: Nat, v: Real) -> Real:
    return min((VV(c,i)-v)*gr(c,i)**2,(VV(c,i)-v)*gr(c,i+1)**2)-ZZ(c)*gr(c,i+1)
def ya(j: Nat, i: Nat) -> Real:
    return yy(j,i) if nd(j,i) == 0 else -yy(j,i)
def lev(k: Nat) -> Real:
    return rv(k)+(0.5-rk(k))*0.394*real(rf(k))**2
def cod(k: Nat) -> Nat:
    return sum((2*l+1)*cn(rj(k,c,l)) for c in range(2) for l in range(3))
gam = (0.5-rk(nk()))*0.394/9
assert tt(0) == 0 and all(tt(t) < tt(t+1) and 0 < tau(t) and all(0 < be(t,c,j) and 0 <= co(t,c,j) for c in range(2) for j in range(2)) for t in range(120))
assert 0 < ng() and rad(0)+rad(1) < 4.228 and all(0 < rad(c) and 0 <= ga(c,1) and 0 <= ga(c,2) and 0 <= ga(c,3) for c in range(2))
assert all(ZZ(c)/go(c,i) <= PP(c,go(c,i+1))+GG(c,go(c,i+1)) for c in range(2) for i in range(ng()))
assert all(0 < ck(j) and yy(j,0) == 0 and 0 <= yy(j,ng()) and sum(nd(j,i) for i in range(ng())) <= cn(j) and all(0 <= 12*ck(j)+qq(cc(j),i,cv(j)) and (yy(j,i+1)-ya(j,i))/(gr(cc(j),i+1)-gr(cc(j),i))+max(0 if i == 0 else abs(ya(j,i))/gr(cc(j),i),abs(yy(j,i+1))/gr(cc(j),i+1))**2/ck(j) <= ck(j)*(real(cl(j))*(real(cl(j))+1))+qq(cc(j),i,cv(j)) for i in range(ng())) for j in range(nc()))
assert all(rk(k) <= 0.5 and rv(k) <= -GG(0,rad(0))-GG(1,rad(1)) and cod(k)+(2*rf(k)-1)**3 <= k and all(rj(k,c,l) < nc() and cc(rj(k,c,l)) == c and cl(rj(k,c,l)) == l and ck(rj(k,c,l)) == rk(k) and rv(k) <= cv(rj(k,c,l)) for c in range(2) for l in range(3)) for k in range(nk()+1))
assert 64000 <= nk() and cod(nk()) <= 1000 and 0 < gam and mu() <= rv(nk())
lower = 408/4.228-sum(wt(t)*ss(t)/2 for t in range(120))+41*mu()-0.2*(sum(log(1+exp(10*(mu()-lev(k)))) for k in range(nk()))+6/(10*gam)**3/(real(nk())-1))
def tl(t: Nat, k: Nat) -> Real:
    return kk() if t == k else (-kk() if t == k+3 else 0)
def vv(a: Nat, k: Nat) -> Real:
    return 2*al(a)*ce(a,k)
@table(7,nb(),nb(),3)
def pc(t: Nat, a: Nat, b: Nat, k: Nat) -> Real:
    return (tl(t,k)+(vv(a,k)+vv(b,k)))/(2*(al(a)+al(b)))
@table(7,nb(),nb())
def mS(t: Nat, a: Nat, b: Nat) -> Real:
    return sqrt(pi/(al(a)+al(b)))**3*exp((al(a)+al(b))*sum(pc(t,a,b,k)**2 for k in range(3)))
def cf(s: Real, d: Real) -> Real:
    return 2/sqrt(pi)/sqrt(s)*boys(0,d/s)
def mT(t: Nat, k: Nat, a: Nat, b: Nat) -> Real:
    return mS(t,a,b)*((vv(a,k)-2*al(a)*pc(t,a,b,k))*(vv(b,k)-2*al(b)*pc(t,a,b,k))+2*al(a)*(2*al(b))/(2*(al(a)+al(b))))
@table(7,nb(),nb())
def mU(t: Nat, a: Nat, b: Nat) -> Real:
    return sum(ZZ(c)*(mS(t,a,b)*cf(1/(al(a)+al(b)),sum((pc(t,a,b,k)-pos(c,k))**2 for k in range(3)))) for c in range(2))
def tw(t: Nat) -> Real:
    return exp(-kk()*side(t%3))
@table(nb(),nb())
def mW(a: Nat, b: Nat) -> Real:
    return sum(tw(t)*mS(t,a,b) for t in range(6))
@table(21,nb())
def rw0(i: Nat, a: Nat) -> Real:
    return raw(i,a)*exp(-al(a)*sum(ce(a,k)**2 for k in range(3)))
@table(21,21)
def Gm(i: Nat, j: Nat) -> Real:
    return sum(rw0(i,a)*rw0(j,b)*mS(6,a,b) for a in range(nb()) for b in range(nb()))
@table(21,21)
def OO(i: Nat, a: Nat) -> Real:
    return (1.0 if a == i else 0)-sum(sum(OO(j,c)*Gm(i,c) for c in range(21))/sum(OO(j,b)*OO(j,c)*Gm(b,c) for b in range(21) for c in range(21))*OO(j,a) for j in range(i))
@table(21)
def NO(i: Nat) -> Real:
    return sum(OO(i,a)*OO(i,b)*Gm(a,b) for a in range(21) for b in range(21))
@table(41,nb())
def CC(i: Nat, a: Nat) -> Real:
    return sum(OO(i%21,j)*rw0(j,a) for j in range(21))/sqrt(NO(i%21))
@table(2,nb(),nb())
def DS(s: Nat, a: Nat, b: Nat) -> Real:
    return sum((CC(i,a)*CC(i,b) if i//21 == s else 0) for i in range(41))
@table(nb(),nb())
def DT(a: Nat, b: Nat) -> Real:
    return sum(CC(i,a)*CC(i,b) for i in range(41))
@table(nb(),nb())
def ipair(a: Nat, b: Nat) -> Real:
    return 1/(al(a)+al(b))
def m2(a: Nat, b: Nat, c: Nat, d: Nat) -> Real:
    return 0.5*(mS(6,a,b)*mS(6,c,d)*cf(ipair(a,b)+ipair(c,d),sum((pc(6,a,b,k)-pc(6,c,d,k))**2 for k in range(3))))+2.2*(mW(a,b)*mU(6,c,d))
bb = 1.1*kk()
assert 0 < kk() and all(0 < al(a) for a in range(nb())) and all(0 < NO(i) for i in range(21))
e0 = sum(DT(a,b)*(0.5*mT(6,k,a,b)+bb/6*sum(tw(t)*mT(t,k,a,b) for t in range(6))) for k in range(3) for a in range(nb()) for b in range(nb()))
e1 = sum(DT(a,b)*(1.5*(3*bb+bb**2)*mW(a,b)+2.2*sum(tw(t)*mU(t,a,b) for t in range(6))-mU(6,a,b)) for a in range(nb()) for b in range(nb()))
e2 = sum((DT(a,b)*DT(c,d)-DS(0,a,d)*DS(0,c,b)-DS(1,a,d)*DS(1,c,b))*m2(a,b,c,d) for a in range(nb()) for b in range(nb()) for c in range(nb()) for d in range(nb()))
assert -1590.473 <= show(lower) and show(e0+e1+e2+408/4.228) < -1499.02
```

## Proof

Comments that start with `-->` or `/->` are Lean's own output: what is new in the first goal and its hypotheses before the next tactic, apart from very long entries. In them, … is a subterm that hasn't changed since that goal or hypothesis was last shown.

```lean
open MeasureTheory Finset Real Numerics
noncomputable section
set_option maxHeartbeats 1000000
set_option maxRecDepth 10000
section
variable {X : Type*} [MeasureSpace X] {f g : X → ℝ} {a b : ℝ}
structure HI (f : X → ℝ) (a : ℝ) : Prop where
  i : Integrable f
  e : ∫ x, f x = a
lemma HI.add (h : HI f a) (k : HI g b) : HI (fun x => f x+g x) (a+b) := ⟨h.1.add k.1, by rw [integral_add h.1 k.1,h.2,k.2]⟩
lemma HI.sub (h : HI f a) (k : HI g b) : HI (fun x => f x-g x) (a-b) := ⟨h.1.sub k.1, by rw [integral_sub h.1 k.1,h.2,k.2]⟩
lemma HI.mul (h : HI f a) (c : ℝ) : HI (fun x => c*f x) (c*a) := ⟨h.1.const_mul c, by rw [integral_const_mul,h.2]⟩
lemma HI.sum {ι} (s : Finset ι) {f : ι → X → ℝ} {a : ι → ℝ} (h : ∀ i ∈ s, HI (f i) (a i)) : HI (fun x => ∑ i ∈ s, f i x) (∑ i ∈ s, a i) := …  -- left out, as it's much like another proof
lemma HI.to (h : HI f a) (k : ∀ x, f x=g x) (e : a=b) : HI g b := by rwa [← funext k,← e]
lemma HI.le (h : HI f a) (k : HI g b) (e : ∀ x, f x ≤ g x) : a ≤ b := by rw [← h.2,← k.2]; exact integral_mono h.1 k.1 e
lemma HI.of (h : Integrable f) : HI f (∫ x, f x) := ⟨h,rfl⟩
lemma HI.nz (h : ∫ x, f x=a) (k : 0< a) : HI f a := ⟨.of_integral_ne_zero (h ▸ k.ne'),h⟩
end
abbrev Cf (N : ℕ) := Fin N → Space
def ee (k : Fin 3) : Space := EuclideanSpace.single k 1
lemma nsq (x : Space) : ‖x‖^2=∑ k, x k^2 := by simp [EuclideanSpace.norm_sq_eq]
def gs (p : ℝ) (v : Fin 3 → ℝ) (x : Space) := exp (∑ k, (v k*x k-p*x k^2))
def ms (p : ℝ) (v : Fin 3 → ℝ) := √(π/p)^3*exp (p*∑ k, (v k/(2*p))^2)
@[fun_prop] lemma gs_s (p v) : ContDiff ℝ (⊤:ℕ∞) (gs p v) := by unfold gs; /-> ⊢ ContDiff ℝ ↑⊤ fun x => rexp (∑ k, (v k * x.ofLp k - p * x.ofLp k ^ 2)) -/ fun_prop
@[fun_prop] lemma gs_c (p v) : Continuous (gs p v) := (gs_s p v).continuous
lemma gs_p (p v x) : 0< gs p v x := exp_pos _
lemma gs_m (p q v w x) : gs p v x*gs q w x=gs (p+q) (fun k => v k+w k) x := by
  simp only [gs,← exp_add,Fin.sum_univ_three]; congr 1; /-> ⊢ v 0 * x.ofLp 0 - p * x.ofLp 0 ^ 2 + (v 1 * x.ofLp 1 - p * x.ofLp 1 ^ 2) + (v 2 * x.ofLp 2 - p * x.ofLp 2 ^ 2) + (w 0 * x.ofLp 0 - q * x.ofLp 0 ^ 2 + (w 1 * x.ofLp 1 - q * x.ofLp 1 ^ 2) + (w 2 * x.ofLp 2 - q * x.ofLp 2 ^ 2)) = (v 0 + w 0) * x.ofLp 0 - (p + q) * x.ofLp 0 ^ 2 + ((v 1 + w 1) * x.ofLp 1 - (p + q) * x.ofLp 1 ^ 2) + ((v 2 + w 2) * x.ofLp 2 - (p + q) * x.ofLp 2 ^ 2) -/ ring
lemma gs_i {p} (h : 0< p) (v) : HI (gs p v) (ms p v) := by
  refine .nz ?_ (by unfold ms; /-> ⊢ 0 < √(π / p) ^ 3 * rexp (p * ∑ k, (v k / (2 * p)) ^ 2) -/ positivity)
  --> ⊢ ∫ (x : Space), gs p v x = ms p v
  have A (v : ℝ) : ∫ x : ℝ, exp (v*x-p*x^2)=√(π/p)*exp (p*(v/(2*p))^2) := by
    rw [← integral_gaussian,← integral_mul_const,← integral_add_right_eq_self _ (v/(2*p))]
    --> ⊢ ∫ (x : ℝ), rexp (v * (x + v / (2 * p)) - p * (x + v / (2 * p)) ^ 2) ∂volume = ∫ (a : ℝ), rexp (-p * a ^ 2) * rexp (p * (v / (2 * p)) ^ 2)
    congr 1; ext x; rw [← exp_add]; congr 1; field_simp; /-> x : ℝ  ⊢ (x * 2 * p + v) * (v * 2 - (x * 2 * p + v)) = -(x ^ 2 * 2 ^ 2 * p ^ 2) + v ^ 2 -/ ring
  rw [← (PiLp.volume_preserving_toLp (Fin 3)).integral_comp (MeasurableEquiv.toLp 2 _).measurableEmbedding]
  --> ⊢ ∫ (x : Fin 3 → ℝ), gs p v (WithLp.toLp 2 x) ∂volume = ms p v
  simp only [gs,exp_sum]
  --> ⊢ ∫ (x : Fin 3 → ℝ), ∏ x_1, rexp (v x_1 * x x_1 - p * x x_1 ^ 2) ∂volume = ms p v
  rw [integral_fintype_prod_volume_eq_prod (fun k (x:ℝ) => exp (v k*x-p*x^2))]
  --> ⊢ ∏ i, ∫ (x : ℝ), rexp (v i * x - p * x ^ 2) = ms p v
  simp only [A,ms,mul_sum,exp_sum,Fin.prod_univ_three]; /-> ⊢ √(π / p) * rexp (p * (v 0 / (2 * p)) ^ 2) * (√(π / p) * rexp (p * (v 1 / (2 * p)) ^ 2)) * (√(π / p) * rexp (p * (v 2 / (2 * p)) ^ 2)) = √(π / p) ^ 3 * (rexp (p * (v 0 / (2 * p)) ^ 2) * rexp (p * (v 1 / (2 * p)) ^ 2) * rexp (p * (v 2 / (2 * p)) ^ 2)) -/ ring
def kr (s D t : ℝ) := (1/√(1+t*s))^3*exp (-(t/(1+t*s))*D)
lemma gs_k {p t} (h : 0< p) (ht : 0≤ t) (v) (R : Space) : HI (fun x => gs p v x*exp (-t*‖x-R‖^2)) (ms p v*kr (1/p) (∑ k, (v k/(2*p)-R k)^2) t) := by
  refine ((gs_i (p:=p+t) (by positivity) (fun k => v k+2*t*R k)).mul (exp (-t*∑ k, R k^2))).to (fun x => ?_) ?_
  --> x : Space
  --> ⊢ rexp (-t * ∑ k, R.ofLp k ^ 2) * gs (p + t) (fun k => v k + 2 * t * R.ofLp k) x = gs p v x * rexp (-t * ‖x - R‖ ^ 2)
  · simp only [gs,← exp_add,nsq,Fin.sum_univ_three,PiLp.sub_apply]; congr 1; ring
  --> ⊢ (rexp (-t * ∑ k, R.ofLp k ^ 2) * ms (p + t) fun k => v k + 2 * t * R.ofLp k) = ms p v * …
  have : √(π/(p+t))=√(π/p)*(1/√(1+t*(1/p))) := by
    rw [mul_one_div,← sqrt_div (by positivity)]; congr 1; /-> ⊢ π / (p + t) = π / p / (1 + t * (1 / p)) -/ field_simp
  unfold ms kr
  --> ⊢ rexp (-t * ∑ k, R.ofLp k ^ 2) * (√(π / (p + t)) ^ 3 * rexp ((p + t) * ∑ k, ((fun k => v k + 2 * t * R.ofLp k) k / (2 * (p + t))) ^ 2)) = √(π / p) ^ 3 * rexp (p * ∑ k, (v k / (2 * p)) ^ 2) * ((1 / √(1 + t * (1 / p))) ^ 3 * rexp (-(t / (1 + t * (1 / p))) * ∑ k, (v k / (2 * p) - R.ofLp k) ^ 2))
  rw [mul_left_comm,mul_mul_mul_comm,← exp_add,← exp_add,this,mul_pow]; congr 2
  --> ⊢ -t * ∑ k, R.ofLp k ^ 2 + (p + t) * … = p * ∑ k, (v k / (2 * p)) ^ 2 + -(t / (1 + t * (1 / p))) * ∑ k, (v k / (2 * p) - R.ofLp k) ^ 2
  simp only [Fin.sum_univ_three]; field_simp; /-> ⊢ p * (-(t * (R.ofLp 0 ^ 2 + R.ofLp 1 ^ 2 + R.ofLp 2 ^ 2) * (p + t) * 2 ^ 2) + ((v 0 + t * R.ofLp 0 * 2) ^ 2 + (v 1 + t * R.ofLp 1 * 2) ^ 2 + (v 2 + t * R.ofLp 2 * 2) ^ 2)) = (p + t) * (v 0 ^ 2 + v 1 ^ 2 + v 2 ^ 2) + -(t * ((v 0 - R.ofLp 0 * p * 2) ^ 2 + (v 1 - R.ofLp 1 * p * 2) ^ 2 + (v 2 - R.ofLp 2 * p * 2) ^ 2)) -/ ring
lemma kr_i {s} (h : 0< s) (D) : 2/√π*∫ t in Set.Ioi (0:ℝ), kr s D (t^2)=cf s D := by
  obtain ⟨a,ha,rfl⟩ : ∃ a, 0< a ∧ s=a^2 := ⟨√s,sqrt_pos.2 h,(sq_sqrt h.le).symm⟩
  --> ⊢ 2 / √π * ∫ (t : ℝ) in Set.Ioi 0, kr (a ^ 2) D (t ^ 2) = cf (a ^ 2) D
  let u := fun t : ℝ => t*a/√(1+t^2*a^2)
  have S (t:ℝ) : √(1+t^2*a^2)^2=1+t^2*a^2 := sq_sqrt (by positivity)
  have d (t) : HasDerivAt u (a/√(1+t^2*a^2)^3) t := by
    refine (((hasDerivAt_id' t).mul_const a).div ((((hasDerivAt_pow 2 t).mul_const (a^2)).const_add 1).sqrt (by positivity)) (by positivity)).congr_deriv ?_
    --> ⊢ (1 * a * √(1 + t ^ 2 * a ^ 2) - t * a * (↑2 * t ^ (2 - 1) * a ^ 2 / (2 * √(1 + t ^ 2 * a ^ 2)))) / √(1 + t ^ 2 * a ^ 2) ^ 2 = a / √(1 + t ^ 2 * a ^ 2) ^ 3
    have e := S t
    --> e : √(1 + t ^ 2 * a ^ 2) ^ 2 = 1 + t ^ 2 * a ^ 2
    have : 0<√(1+t^2*a^2) := by positivity
    generalize √(1+t^2*a^2)=z at *
    --> z : ℝ;  e : z ^ 2 = 1 + t ^ 2 * a ^ 2;  this : 0 < z
    --> ⊢ (1 * a * z - t * a * (↑2 * t ^ (2 - 1) * a ^ 2 / (2 * z))) / z ^ 2 = a / z ^ 3
    norm_num; field_simp; /-> ⊢ z ^ 2 - a ^ 2 * t ^ 2 = 1 -/ linarith
  have im : u '' Set.Ioi 0=Set.Ioo 0 1 := by
    ext y; constructor
    --> y : ℝ  ⊢ y ∈ u '' Set.Ioi 0 → y ∈ Set.Ioo 0 1
    · rintro ⟨t,ht : 0< t,rfl⟩
      --> t : ℝ;  ht : 0 < t  ⊢ u t ∈ Set.Ioo 0 1
      exact ⟨by positivity,(div_lt_one (by positivity)).2 (lt_sqrt_of_sq_lt (by linarith))⟩
    --> y : ℝ  ⊢ y ∈ Set.Ioo 0 1 → y ∈ u '' Set.Ioi 0
    · rintro ⟨h0,h1⟩
      --> h0 : 0 < y;  h1 : y < 1
      have p : 0<1-y^2 := by nlinarith
      refine ⟨y/√(1-y^2)/a,Set.mem_Ioi.2 (by positivity),?_⟩
      --> ⊢ u (y / √(1 - y ^ 2) / a) = y
      have : 1+(y/√(1-y^2)/a)^2*a^2=(1-y^2)⁻¹ := by rw [div_pow,div_pow,sq_sqrt p.le]; field_simp; /-> ⊢ 1 - y ^ 2 + y ^ 2 = 1 -/ ring
      simp only [u,this,sqrt_inv]; /-> ⊢ y / √(1 - y ^ 2) / a * a / (√(1 - y ^ 2))⁻¹ = y -/ field_simp
  unfold cf boys
  rw [intervalIntegral.integral_of_le zero_le_one,integral_Ioc_eq_integral_Ioo,← im,integral_image_eq_integral_abs_deriv_smul measurableSet_Ioi (fun t _ => (d t).hasDerivWithinAt) (strictMono_of_hasDerivAt_pos d fun t => by positivity).injective.injOn,← integral_const_mul,← integral_const_mul]
  --> ⊢ ∫ (a_1 : ℝ) in Set.Ioi 0, 2 / √π * kr (a ^ 2) D (a_1 ^ 2) = ∫ (a_1 : ℝ) in Set.Ioi 0, 2 / √π / √(a ^ 2) * |a / √(1 + a_1 ^ 2 * a ^ 2) ^ 3| • (u a_1 ^ (2 * 0) * rexp (-(D / a ^ 2) * u a_1 ^ 2))
  congr 1; ext t
  --> t : ℝ
  --> ⊢ 2 / √π * kr (a ^ 2) D (t ^ 2) = 2 / √π / √(a ^ 2) * |a / √(1 + t ^ 2 * a ^ 2) ^ 3| • (u t ^ (2 * 0) * rexp (-(D / a ^ 2) * u t ^ 2))
  have : -(D/a^2)*u t^2= -(t^2/(1+t^2*a^2))*D := by simp only [u,div_pow,S]; /-> ⊢ -(D / a ^ 2) * ((t * a) ^ 2 / (1 + t ^ 2 * a ^ 2)) = -(t ^ 2 / (1 + t ^ 2 * a ^ 2)) * D -/ field_simp
  rw [this,abs_of_pos (by positivity),sqrt_sq ha.le]; simp only [kr,mul_zero,pow_zero,smul_eq_mul]; /-> ⊢ 2 / √π * ((1 / √(1 + t ^ 2 * a ^ 2)) ^ 3 * rexp (-(t ^ 2 / (1 + t ^ 2 * a ^ 2)) * D)) = 2 / √π / a * (a / √(1 + t ^ 2 * a ^ 2) ^ 3 * (1 * rexp (-(t ^ 2 / (1 + t ^ 2 * a ^ 2)) * D))) -/ field_simp
lemma inv_i {r : ℝ} (h : 0≤ r) : 2/√π*∫ t in Set.Ioi (0:ℝ), exp (-t^2*r^2)=1/r := by
  simp_rw [show ∀ t:ℝ, -t^2*r^2= -r^2*t^2 from fun t => by ring]
  --> ⊢ 2 / √π * ∫ (t : ℝ) in Set.Ioi 0, rexp (-r ^ 2 * t ^ 2) = 1 / r
  rw [integral_gaussian_Ioi,sqrt_div pi_pos.le,sqrt_sq h]; /-> ⊢ 2 / √π * (√π / r / 2) = 1 / r -/ field_simp
lemma coul {X} [MeasureSpace X] [SFinite (volume : Measure X)] {f d : X → ℝ} {m s D} (hs : 0< s) (mf : Measurable f) (md : Measurable d) (pf : ∀ x, 0< f x) (pd : ∀ x, 0≤ d x)
    (h : ∀ t, 0≤ t → HI (fun x => f x*exp (-t*d x^2)) (m*kr s D t)) : HI (fun x => 1/d x*f x) (m*cf s D) := by
  have H (t:ℝ) := h _ (sq_nonneg t)
  --> H : ∀ (t : ℝ), HI (fun x => f x * rexp (-t ^ 2 * d x ^ 2)) (m * kr s D (t ^ 2))
  have p : 0< cf s D := mul_pos (by positivity) (intervalIntegral.intervalIntegral_pos_of_pos (Continuous.intervalIntegrable (by fun_prop) _ _) (by simp [exp_pos]) one_pos)
  have k : IntegrableOn (fun t => kr s D (t^2)) (Set.Ioi 0) := Integrable.of_integral_ne_zero fun e => by rw [← kr_i hs,e] at p; /-> p : 0 < 2 / √π * 0;  e : ∫ (a : ℝ) in Set.Ioi 0, kr s D (a ^ 2) = 0  ⊢ False -/ simp at p
  have I : Integrable (Function.uncurry fun (t:ℝ) x => f x*exp (-t^2*d x^2)) ((volume.restrict (Set.Ioi 0)).prod volume) := by
    refine (integrable_prod_iff (Measurable.aestronglyMeasurable (by unfold Function.uncurry; fun_prop))).2 ⟨.of_forall fun t => (H t).1,(k.const_mul m).congr (.of_forall fun t => ?_)⟩
    --> t : ℝ
    --> ⊢ (fun x => m * kr s D (x ^ 2)) t = (fun x => ∫ (y : X), ‖Function.uncurry (fun t x => f x * rexp (-t ^ 2 * d x ^ 2)) (x, y)‖) t
    simp only [← (H t).2,Function.uncurry,norm_mul,norm_eq_abs,abs_exp,abs_of_pos (pf _)]
  refine ((HI.of I.integral_prod_right).mul (2/√π)).to (fun x => ?_) ?_ <;> simp only [Function.uncurry]
  --> x : X  ⊢ 2 / √π * ∫ (x_1 : ℝ) in Set.Ioi 0, f x * rexp (-x_1 ^ 2 * d x ^ 2) = 1 / d x * f x
  · rw [integral_const_mul,← inv_i (pd x)]; /-> ⊢ 2 / √π * (f x * ∫ (a : ℝ) in Set.Ioi 0, rexp (-a ^ 2 * d x ^ 2)) = (2 / √π * ∫ (t : ℝ) in Set.Ioi 0, rexp (-t ^ 2 * d x ^ 2)) * f x -/ ring
  --> ⊢ 2 / √π * ∫ (x : X), ∫ (x_1 : ℝ) in Set.Ioi 0, f x * rexp (-x_1 ^ 2 * d x ^ 2) = m * cf s D
  · rw [← integral_integral_swap I]; simp only [(H _).2,integral_const_mul,← kr_i hs]; /-> ⊢ 2 / √π * (m * ∫ (a : ℝ) in Set.Ioi 0, kr s D (a ^ 2)) = m * (2 / √π * ∫ (t : ℝ) in Set.Ioi 0, kr s D (t ^ 2)) -/ ring
lemma gs_u {p} (h : 0< p) (v) (R : Space) : HI (fun x => 1/‖x-R‖*gs p v x) (ms p v*cf (1/p) (∑ k, (v k/(2*p)-R k)^2)) :=
  coul (by positivity) (by fun_prop) (by fun_prop) (gs_p _ _) (fun _ => norm_nonneg _) fun _ ht => gs_k h ht v R
lemma gs_e {p q} (h : 0< p) (hq : 0< q) (v w) : HI (fun x : Space × Space => 1/‖x.1-x.2‖*(gs p v x.1*gs q w x.2)) (ms p v*ms q w*cf (1/p+1/q) (∑ k, (v k/(2*p)-w k/(2*q))^2)) := by
  refine coul (by positivity) (by fun_prop) (by fun_prop) (fun _ => mul_pos (gs_p ..) (gs_p ..)) (fun _ => norm_nonneg _) fun t ht => ?_
  --> t : ℝ;  ht : 0 ≤ t
  --> ⊢ HI (fun x => gs p v x.1 * gs q w x.2 * rexp (-t * ‖x.1 - x.2‖ ^ 2)) (ms p v * ms q w * kr (1 / p + 1 / q) … t)
  have I : Integrable (fun x : Space × Space => gs p v x.1*gs q w x.2*exp (-t*‖x.1-x.2‖^2)) (volume.prod volume) :=
    ((gs_i h v).1.mul_prod (gs_i hq w).1).mul_bdd (c:=1) (by fun_prop) (.of_forall fun x => by simp; /-> x : Space × Space  ⊢ 0 ≤ t * ‖x.1 - x.2‖ ^ 2 -/ positivity)
  refine ⟨I,(integral_prod_symm _ I).trans (HI.e ?_)⟩
  --> ⊢ HI (fun y => ∫ (x : Space), gs p v (x, y).1 * gs q w (x, y).2 * rexp (-t * ‖(x, y).1 - (x, y).2‖ ^ 2)) …
  refine ((gs_k (t:=t/(1+t*(1/p))) hq (by positivity) w (.toLp 2 fun k => v k/(2*p))).mul (ms p v*(1/√(1+t*(1/p)))^3)).to (fun y => ?_) ?_
  --> y : Space
  --> ⊢ ms p v * (1 / √(1 + t * (1 / p))) ^ 3 * (gs q w y * rexp (-(t / (1 + t * (1 / p))) * ‖y - WithLp.toLp 2 fun k => v k / (2 * p)‖ ^ 2)) = …
  · refine (((gs_k h ht v y).mul (gs q w y)).to (fun x => by ring) ?_).2.symm
    --> ⊢ gs q w y * (ms p v * kr (1 / p) (∑ k, (v k / (2 * p) - y.ofLp k) ^ 2) t) = …
    rw [norm_sub_rev]; simp only [kr,nsq,PiLp.sub_apply]; /-> ⊢ gs q w y * (ms p v * ((1 / √(1 + t * (1 / p))) ^ 3 * rexp (-(t / (1 + t * (1 / p))) * ∑ x, (v x / (2 * p) - y.ofLp x) ^ 2))) = … * (gs q w y * rexp (-(t / (1 + t * (1 / p))) * ∑ k, (v k / (2 * p) - y.ofLp k) ^ 2)) -/ ring
  --> ⊢ ms p v * (1 / √(1 + t * (1 / p))) ^ 3 * (ms q w * kr (1 / q) (∑ k, (w k / (2 * q) - (WithLp.toLp 2 fun k => v k / (2 * p)).ofLp k) ^ 2) (t / (1 + t * (1 / p)))) = ms p v * ms q w * …
  have a : √(1+t*(1/p+1/q))=√(1+t*(1/p))*√(1+t/(1+t*(1/p))*(1/q)) := by rw [← sqrt_mul (by positivity)]; congr 1; field_simp; /-> ⊢ p * q + t * (q + p) = q * (p + t) + t * p -/ ring
  have b : t/(1+t*(1/p))/(1+t/(1+t*(1/p))*(1/q))=t/(1+t*(1/p+1/q)) := by field_simp; /-> ⊢ t * (p * q + t * (q + p)) = t * ((p + t) * q + t * p) -/ ring
  simp only [kr,a,b,sub_sq_comm (w _/_)]; /-> ⊢ … * (ms q w * ((1 / √(1 + t / (1 + t * (1 / p)) * (1 / q))) ^ 3 * rexp (-(t / (1 + t * (1 / p + 1 / q))) * ∑ x, (v x / (2 * p) - w x / (2 * q)) ^ 2))) = ms p v * ms q w * ((1 / (√(1 + t * (1 / p)) * √(1 + t / (1 + t * (1 / p)) * (1 / q)))) ^ 3 * rexp (-(t / (1 + t * (1 / p + 1 / q))) * ∑ k, (v k / (2 * p) - w k / (2 * q)) ^ 2)) -/ ring
section
variable {X : Type*} [NormedAddCommGroup X] [NormedSpace ℝ X]
lemma ldv {f : X → ℝ} (h : ContDiff ℝ (⊤:ℕ∞) f) (x v : X) (r : ℝ) : HasDerivAt (fun t : ℝ => f (x+t•v)) (fderiv ℝ f (x+r•v) v) r :=
  (h.differentiable (by simp) _).hasFDerivAt.comp_hasDerivAt r (by simpa using ((hasDerivAt_id r).smul_const v).const_add x)
lemma fdv {f : X → ℝ} (h : ContDiff ℝ (⊤:ℕ∞) f) {x v : X} {d} (k : HasDerivAt (fun t : ℝ => f (x+t•v)) d 0) : fderiv ℝ f x v=d := by simpa using (ldv h x v 0).unique k
end
lemma gs_d (p v x k) : HasDerivAt (fun t : ℝ => gs p v (x+t•ee k)) ((v k-2*p*x k)*gs p v x) 0 := by
  have a (j) := ((hasDerivAt_id' (0:ℝ)).mul_const (ee k j)).const_add (x j)
  --> a : ∀ (j : Fin 3), HasDerivAt (fun x_1 => x.ofLp j + x_1 * (ee k).ofLp j) (1 * (ee k).ofLp j) 0
  refine (HasDerivAt.fun_sum (u:=univ) fun j _ => ((a j).const_mul (v j)).fun_sub (((a j).fun_pow 2).const_mul p)).exp.congr_deriv ?_
  --> ⊢ rexp (∑ i, (v i * (x.ofLp i + 0 * (ee k).ofLp i) - p * (x.ofLp i + 0 * (ee k).ofLp i) ^ 2)) * ∑ i, (v i * (1 * (ee k).ofLp i) - p * (↑2 * (x.ofLp i + 0 * (ee k).ofLp i) ^ (2 - 1) * (1 * (ee k).ofLp i))) = (v k - 2 * p * x.ofLp k) * gs p v x
  simp [gs,ee]; /-> ⊢ rexp (∑ x_1, v x_1 * x.ofLp x_1 - ∑ x_1, p * x.ofLp x_1 ^ 2) * (v k - p * (2 * x.ofLp k)) = (v k - 2 * p * x.ofLp k) * rexp (∑ x_1, v x_1 * x.ofLp x_1 - ∑ x_1, p * x.ofLp x_1 ^ 2) -/ ring
lemma gs_t {p} (h : 0< p) (v k) (a b c d : ℝ) : HI (fun x : Space => (a-b*x k)*(c-d*x k)*gs p v x) (ms p v*((a-b*(v k/(2*p)))*(c-d*(v k/(2*p)))+b*d/(2*p))) := by
  have I (n:ℕ) : ∀ v, Integrable fun x : Space => x k^n*gs p v x := by
    induction n with
    --> ⊢ ∀ (v : Fin 3 → ℝ), Integrable (fun x => x.ofLp k ^ 0 * gs p v x) volume
    | zero => intro v; simpa using (gs_i h v).1
    | succ n ih =>
      --> ih : ∀ (v : Fin 3 → ℝ), Integrable (fun x => x.ofLp k ^ n * gs p v x) volume
      --> ⊢ ∀ (v : Fin 3 → ℝ), Integrable (fun x => x.ofLp k ^ (n + 1) * gs p v x) volume
      intro v
      have e (s x) : gs p (fun j => v j+if j=k then s else 0) x=gs p v x*exp (s*x k) := by
        simp [gs,← exp_add,add_mul,sum_add_distrib]; /-> ⊢ ∑ x_1, v x_1 * x.ofLp x_1 + s * x.ofLp k - ∑ x_1, p * x.ofLp x_1 ^ 2 = ∑ x_1, v x_1 * x.ofLp x_1 - ∑ x_1, p * x.ofLp x_1 ^ 2 + s * x.ofLp k -/ ring
      refine ((ih fun j => v j+if j=k then 1 else 0).norm.add (ih fun j => v j+if j=k then -1 else 0).norm).mono' (by fun_prop) (.of_forall fun x => ?_)
      --> x : Space
      --> ⊢ ‖x.ofLp k ^ (n + 1) * gs p v x‖ ≤ ((fun a => ‖a.ofLp k ^ n * gs p (fun j => v j + if j = k then 1 else 0) a‖) + fun a => ‖a.ofLp k ^ n * gs p (fun j => v j + if j = k then -1 else 0) a‖) x
      simp only [e,Pi.add_apply,pow_succ,norm_eq_abs,abs_mul,abs_exp]
      --> ⊢ |x.ofLp k ^ n| * |x.ofLp k| * |gs p v x| ≤ |x.ofLp k ^ n| * (|gs p v x| * rexp (1 * x.ofLp k)) + |x.ofLp k ^ n| * (|gs p v x| * rexp (-1 * x.ofLp k))
      have : |x k|≤ exp (1*x k)+exp (-1*x k) := abs_le.2 ⟨by linarith [add_one_le_exp (-1*x k),exp_pos (1*x k)],by linarith [add_one_le_exp (1*x k),exp_pos (-1*x k)]⟩
      linarith [mul_le_mul_of_nonneg_left this (mul_nonneg (abs_nonneg (x k^n)) (abs_nonneg (gs p v x)))]
  have J (n) := HI.of (I n v)
  --> J : ∀ (n : ℕ), HI (fun x => x.ofLp k ^ n * gs p v x) (∫ (x : Space), x.ofLp k ^ n * gs p v x)
  have R (n:ℕ) : v k*(∫ x : Space, x k^n*gs p v x)-2*p*(∫ x : Space, x k^(n+1)*gs p v x)= -(n*∫ x : Space, x k^(n-1)*gs p v x) := by
    have e (x:Space) : fderiv ℝ (fun x : Space => x k^n) x (ee k)=n*x k^(n-1) := fdv (by fun_prop) (((((hasDerivAt_id' (0:ℝ)).mul_const (ee k k)).const_add (x k)).fun_pow n).congr_deriv (by simp [ee]))
    have A := ((J (n-1)).mul n).to (g:=fun x => fderiv ℝ (fun x : Space => x k^n) x (ee k)*gs p v x) (fun x => by rw [e]; ring) rfl
    --> A : HI (fun x => (fderiv ℝ (fun x => x.ofLp k ^ n) x) (ee k) * gs p v x) (↑n * ∫ (x : Space), x.ofLp k ^ (n - 1) * gs p v x)
    have B := (((J n).mul (v k)).sub ((J (n+1)).mul (2*p))).to (g:=fun x => x k^n*fderiv ℝ (gs p v) x (ee k)) (fun x => by rw [fdv (gs_s p v) (gs_d ..)]; ring) rfl
    --> B : HI (fun x => x.ofLp k ^ n * (fderiv ℝ (gs p v) x) (ee k)) ((v k * ∫ (x : Space), x.ofLp k ^ n * gs p v x) - 2 * p * ∫ (x : Space), x.ofLp k ^ (n + 1) * gs p v x)
    rw [← A.2,← B.2]
    --> ⊢ ∫ (x : Space), x.ofLp k ^ n * (fderiv ℝ (gs p v) x) (ee k) = -∫ (x : Space), (fderiv ℝ (fun x => x.ofLp k ^ n) x) (ee k) * gs p v x
    exact integral_mul_fderiv_eq_neg_fderiv_mul_of_integrable A.1 B.1 (I n v) (by intros; fun_prop) (by intros; unfold gs; /-> x✝ : Space;  a✝ : x✝ ∈ tsupport fun x => x.ofLp k ^ n  ⊢ DifferentiableAt ℝ (fun x => rexp (∑ k, (v k * x.ofLp k - p * x.ofLp k ^ 2))) x✝ -/ fun_prop)
  refine ((((J 0).mul (a*c)).sub ((J 1).mul (a*d+b*c))).add ((J 2).mul (b*d))).to (fun x => by ring) ?_
  --> ⊢ ((a * c * ∫ (x : Space), x.ofLp k ^ 0 * gs p v x) - (a * d + b * c) * ∫ (x : Space), x.ofLp k ^ 1 * gs p v x) + b * d * ∫ (x : Space), x.ofLp k ^ 2 * gs p v x = ms p v * …
  have r := R 0; have s := R 1
  --> r : (v k * ∫ (x : Space), x.ofLp k ^ 0 * gs p v x) - 2 * p * ∫ (x : Space), x.ofLp k ^ (0 + 1) * gs p v x = -(↑0 * ∫ (x : Space), x.ofLp k ^ (0 - 1) * gs p v x)
  --> s : (v k * ∫ (x : Space), x.ofLp k ^ 1 * gs p v x) - 2 * p * ∫ (x : Space), x.ofLp k ^ (1 + 1) * gs p v x = -(↑1 * ∫ (x : Space), x.ofLp k ^ (1 - 1) * gs p v x)
  norm_num [(gs_i h v).2] at r s ⊢
  --> r : v k * ms p v - 2 * p * ∫ (x : Space), x.ofLp k * gs p v x = 0
  --> s : (v k * ∫ (x : Space), x.ofLp k * gs p v x) - 2 * p * ∫ (x : Space), x.ofLp k ^ 2 * gs p v x = -ms p v
  --> ⊢ (a * c * ms p v - (a * d + b * c) * ∫ (x : Space), x.ofLp k * gs p v x) + … = …
  generalize (∫ x : Space, x k*gs p v x)=A at *
  --> A : ℝ;  r : v k * ms p v - 2 * p * A = 0
  --> s : v k * A - 2 * p * ∫ (x : Space), x.ofLp k ^ 2 * gs p v x = -ms p v
  --> ⊢ a * c * ms p v - (a * d + b * c) * A + … = …
  generalize (∫ x : Space, x k^2*gs p v x)=B at *
  --> B : ℝ;  s : v k * A - 2 * p * B = -ms p v  ⊢ … + b * d * B = …
  rw [show B=(v k*A+ms p v)/(2*p) by field_simp; linarith,show A=v k*ms p v/(2*p) by field_simp; linarith]; /-> ⊢ a * c * ms p v - (a * d + b * c) * (v k * ms p v / (2 * p)) + b * d * ((v k * (v k * ms p v / (2 * p)) + ms p v) / (2 * p)) = … -/ ring
def ins {n} (i : Fin (n+1)) (z : Space) (y : Cf n) : Cf (n+1) := i.insertNth z y
lemma HI_ins {n} (i : Fin (n+1)) (f : Cf (n+1) → ℝ) (a) : HI f a ↔ HI (fun p : Space × Cf n => f (ins i p.1 p.2)) a := by
  have m := (volume_preserving_piFinSuccAbove (fun _ => Space) i).symm
  have A := m.integrable_comp_emb (MeasurableEquiv.measurableEmbedding _) (g:=f)
  have B := m.integral_comp' f
  exact ⟨fun h => ⟨A.2 h.1,B.trans h.2⟩,fun h => ⟨A.1 h.1,B.symm.trans h.2⟩⟩
lemma HI.pr {X Y} [MeasureSpace X] [MeasureSpace Y] [SFinite (volume : Measure X)] [SFinite (volume : Measure Y)] {f : X → ℝ} {g : Y → ℝ} {a b} (h : HI f a) (k : HI g b) : HI (fun p : X × Y => f p.1*g p.2) (a*b) :=
  ⟨h.1.mul_prod k.1,(integral_prod_mul f g).trans (by rw [h.2,k.2])⟩
lemma HI.pi {n} {f : Fin n → Space → ℝ} {a : Fin n → ℝ} (h : ∀ k, HI (f k) (a k)) : HI (fun x : Cf n => ∏ k, f k (x k)) (∏ k, a k) := …  -- left out, as it's much like another proof
lemma pe1 {n} (i : Fin (n+1)) : univ.erase i=univ.map i.succAboveEmb := by ext k; simp
lemma fub1 {n} (i : Fin (n+1)) {f : Fin (n+1) → Space → ℝ} {a : Fin (n+1) → ℝ} (h : ∀ k, HI (f k) (a k)) {w : Space → ℝ} {b} (k : HI w b) : HI (fun x : Cf (n+1) => w (x i)*∏ k ∈ univ.erase i, f k (x k)) (b*∏ k ∈ univ.erase i, a k) := by
  rw [HI_ins i]; /-> ⊢ HI (fun p => w (ins i p.1 p.2 i) * ∏ k ∈ univ.erase i, f k (ins i p.1 p.2 k)) (b * ∏ k ∈ univ.erase i, a k) -/ simpa [pe1,ins] using k.pr (HI.pi fun k => h (i.succAbove k))
lemma fub2 {n} (i j : Fin (n+2)) (ij : j≠i) {f : Fin (n+2) → Space → ℝ} {a : Fin (n+2) → ℝ} (h : ∀ k, HI (f k) (a k)) {w : Space × Space → ℝ} {b} (k : HI w b) : HI (fun x : Cf (n+2) => w (x i,x j)*∏ k ∈ (univ.erase i).erase j, f k (x k)) (b*∏ k ∈ (univ.erase i).erase j, a k) := by
  obtain ⟨j,rfl⟩ := Fin.exists_succAbove_eq ij
  --> j : Fin (n + 1);  ij : i.succAbove j ≠ i
  --> ⊢ HI (fun x => w (x i, x (i.succAbove j)) * ∏ k ∈ (univ.erase i).erase (i.succAbove j), f k (x k)) (b * ∏ k ∈ (univ.erase i).erase (i.succAbove j), a k)
  have e : (univ.erase i).erase (i.succAbove j)=(univ.map j.succAboveEmb).map i.succAboveEmb := by rw [← pe1,map_erase,← pe1]; /-> ⊢ (univ.erase i).erase (i.succAbove j) = (univ.erase i).erase (i.succAboveEmb j) -/ rfl
  rw [HI_ins i]; simp only [e,prod_map,ins,Fin.coe_succAboveEmb,Fin.insertNth_apply_same,Fin.insertNth_apply_succAbove]
  --> ⊢ HI (fun p => w (p.1, p.2 j) * ∏ x, f (i.succAbove (j.succAbove x)) (p.2 (j.succAbove x))) (b * ∏ x, a (i.succAbove (j.succAbove x)))
  have H := k.pr (HI.pi fun k => h (i.succAbove (j.succAbove k)))
  --> H : HI (fun p => w p.1 * ∏ k, f (i.succAbove (j.succAbove k)) (p.2 k)) (b * ∏ k, a (i.succAbove (j.succAbove k)))
  let E := ((MeasurableEquiv.refl Space).prodCongr (MeasurableEquiv.piFinSuccAbove (fun _ => Space) j)).trans MeasurableEquiv.prodAssoc.symm
  have m : MeasurePreserving E := (volume_preserving_prodAssoc.symm _).comp ((MeasurePreserving.id volume).prod (volume_preserving_piFinSuccAbove (fun _ => Space) j))
  exact ⟨(m.integrable_comp_emb E.measurableEmbedding).2 H.1,by rw [← H.2,← m.integral_comp']; /-> ⊢ ∫ (x : Space × Cf (n + 1)), w (x.1, x.2 j) * ∏ x_1, f (i.succAbove (j.succAbove x_1)) (x.2 (j.succAbove x_1)) = ∫ (x : Space × (Fin (n + 1) → Space)), w (E x).1 * ∏ k, f (i.succAbove (j.succAbove k)) ((E x).2 k) ∂volume -/ rfl⟩
lemma domi {X} [TopologicalSpace X] [MeasureSpace X] [OpensMeasurableSpace X] {w g f : X → ℝ} (h : Integrable fun x => w x*g x) (c : Continuous g) (p : ∀ x, 0< g x) (cf : Continuous f) (s : HasCompactSupport f) : Integrable fun x => w x*f x := by
  have k : Continuous fun x => f x*(g x)⁻¹ := cf.mul (c.inv₀ fun x => (p x).ne')
  obtain ⟨C,H⟩ := k.bounded_above_of_compact_support s.mul_right
  --> C : ℝ;  H : ∀ (x : X), ‖f x * (g x)⁻¹‖ ≤ C
  exact (h.mul_bdd k.aestronglyMeasurable (.of_forall H)).congr (.of_forall fun x => by have := p x; simp only []; /-> x : X;  this : 0 < g x  ⊢ w x * g x * (f x * (g x)⁻¹) = w x * f x -/ field_simp)
def Rn (c : ℕ) : Space := .toLp 2 fun k => Numerics.pos c k
def UU (x : Space) := ∑ c ∈ range 2, ZZ c*(1/‖x-Rn c‖)
def Loc {X} [TopologicalSpace X] [MeasureSpace X] (w : X → ℝ) := ∀ f : X → ℝ, Continuous f → HasCompactSupport f → Integrable fun x => w x*f x
section
variable {X : Type*} [TopologicalSpace X] [MeasureSpace X] {v w : X → ℝ}
lemma Loc.add (h : Loc v) (k : Loc w) : Loc fun x => v x+w x := fun f a b => by simp only [add_mul]; exact (h f a b).add (k f a b)
lemma Loc.sub (h : Loc v) (k : Loc w) : Loc fun x => v x-w x := fun f a b => by simp only [sub_mul]; exact (h f a b).sub (k f a b)
lemma Loc.mul (h : Loc v) (c : ℝ) : Loc fun x => c*v x := fun f a b => by simp only [mul_assoc]; /-> ⊢ Integrable (fun x => c * (v x * f x)) volume -/ exact (h f a b).const_mul c
lemma Loc.sum {ι} {s : Finset ι} {v : ι → X → ℝ} (h : ∀ i ∈ s, Loc (v i)) : Loc fun x => ∑ i ∈ s, v i x := fun f a b => by simp only [sum_mul]; /-> ⊢ Integrable (fun x => ∑ i ∈ s, v i x * f x) volume -/ exact integrable_finset_sum _ fun i hi => h i hi f a b
lemma Loc.c [OpensMeasurableSpace X] [IsFiniteMeasureOnCompacts (volume : Measure X)] (h : Continuous v) : Loc v := fun _ a b => (h.mul a).integrable_of_hasCompactSupport b.mul_left
lemma Loc.sq (h : Loc v) (a : Continuous w) (b : HasCompactSupport w) : Integrable fun x => v x*w x^2 := by simp only [pow_two]; /-> ⊢ Integrable (fun x => v x * (w x * w x)) volume -/ exact h _ (a.mul a) b.mul_left
end
lemma locR (R : Space) : Loc fun x => 1/‖x-R‖ := fun _ => domi (gs_u one_pos 0 R).1 (gs_c _ _) (gs_p _ _)
lemma locU : Loc UU := Loc.sum fun _ _ => (locR _).mul _
lemma locUi (i : Fin 41) : Loc fun x : Cf 41 => UU (x i) := by
  refine Loc.sum fun c _ => Loc.mul (fun f => domi (g:=fun x : Cf 41 => ∏ k, gs 1 0 (x k)) ?_ (by fun_prop) fun x => prod_pos fun _ _ => gs_p ..) _
  --> c : ℕ;  x✝ : c ∈ range 2;  f : Cf 41 → ℝ
  --> ⊢ Integrable (fun x => 1 / ‖x i - Rn c‖ * ∏ k, gs 1 0 (x k)) volume
  exact ((fub1 i (fun _ => gs_i one_pos 0) (gs_u one_pos 0 (Rn c))).to (fun x => by rw [← mul_prod_erase univ _ (mem_univ i)]; ring) rfl).1
def Vee (x : Cf 41) := ∑ i, ∑ j ∈ univ.erase i, 0.5*(1/‖x i-x j‖)
def Sy (u : ℕ) := (molecule 41 u nuclei).confine region
lemma R01 : ‖Rn 0-Rn 1‖=4.228 := by
  rw [← sq_eq_sq₀ (norm_nonneg _) (by norm_num),nsq]; /-> ⊢ ∑ k, (Rn 0 - Rn 1).ofLp k ^ 2 = 4.228 ^ 2 -/ norm_num [Fin.sum_univ_three,Rn,Numerics.pos]
lemma pot (u) : (Sy u).potential=fun x => Vee x-∑ i, UU (x i)+408/4.228 := by
  ext x
  --> x : Fin 41 → Space  ⊢ (Sy u).potential x = Vee x - ∑ i, UU (x i) + 408 / 4.228
  have n : nuclei=[(24,Rn 0),(17,Rn 1)] := by
    unfold nuclei Rn; /-> ⊢ [(24, !₂[0, 0, -1.753]), (17, !₂[0, 0, 2.475])] = [(24, WithLp.toLp 2 fun k => pos 0 ↑k), (17, WithLp.toLp 2 fun k => pos 1 ↑k)] -/ congr <;> ext k <;> fin_cases k <;> simp [Numerics.pos]
  have e : Vee x=∑ i, ∑ j ∈ Iio i, 1/‖x i-x j‖ := by
    have a (i : Fin 41) : univ.erase i=Iio i ∪ Ioi i := by ext j; /-> j : Fin 41  ⊢ j ∈ univ.erase i ↔ j ∈ Iio i ∪ Ioi i -/ simp
    have b (i : Fin 41) := (disjoint_Ioi_Iio i).symm
    --> b : ∀ (i : Fin 41), Disjoint (Iio i) (Ioi i)
    simp only [Vee,a,sum_union (b _),sum_add_distrib,← mul_sum]
    --> ⊢ 0.5 * ∑ i, ∑ i_1 < i, 1 / ‖x i - x i_1‖ + 0.5 * ∑ i, ∑ i_1 > i, 1 / ‖x i - x i_1‖ = ∑ i, ∑ j < i, 1 / ‖x i - x j‖
    rw [sum_comm' (t:=Ioi) (t':=univ) (s':=Iio) (by simp)]
    --> ⊢ … + 0.5 * ∑ y, ∑ x_1 < y, 1 / ‖x x_1 - x y‖ = ∑ i, ∑ j < i, 1 / ‖x i - x j‖
    simp only [norm_sub_rev]; /-> ⊢ … + 0.5 * ∑ x_1, ∑ x_2 < x_1, 1 / ‖x x_1 - x x_2‖ = ∑ i, ∑ j < i, 1 / ‖x i - x j‖ -/ ring
  simp [Sy,Particles.confine,Particles.restrict,molecule,coulomb,n,nuclearRepulsion,R01,e,UU,sum_range_succ,ZZ]; norm_num; /-> ⊢ ∑ x_1, (24 / ‖x x_1 - Rn 0‖ + 17 / ‖x x_1 - Rn 1‖) = ∑ i, (24 * ‖x i - Rn 0‖⁻¹ + 17 * ‖x i - Rn 1‖⁻¹) -/ simp only [div_eq_mul_inv]
lemma locV (u) : Loc (Sy u).potential := by
  rw [pot]
  --> ⊢ Loc fun x => Vee x - ∑ i, UU (x i) + 408 / 4.228
  refine (Loc.sub ?_ (Loc.sum fun i _ => locUi i)).add (.c continuous_const)
  --> ⊢ Loc Vee
  refine Loc.sum fun i _ => Loc.sum fun j hj => Loc.mul (fun f => domi (g:=fun x : Cf 41 => ∏ k, gs 1 0 (x k)) ?_ (by fun_prop) fun x => prod_pos fun _ _ => gs_p ..) _
  --> i : Fin 41;  x✝ : i ∈ univ;  j : Fin 41;  hj : j ∈ univ.erase i;  f : Cf 41 → ℝ
  --> ⊢ Integrable (fun x => 1 / ‖x i - x j‖ * ∏ k, gs 1 0 (x k)) volume
  exact ((fub2 i j (ne_of_mem_erase hj) (fun _ => gs_i one_pos 0) (gs_e one_pos one_pos 0 0)).to (fun x => by rw [← mul_prod_erase univ _ (mem_univ i),← mul_prod_erase _ _ hj]; ring) rfl).1
lemma regc (x) (h : x ∈ region) : x ∈ Metric.closedBall (0:Space) 8 := by
  obtain ⟨a,b,c⟩ := h
  --> a : |x.ofLp 0| < 2.9;  b : |x.ofLp 1| < 4.1;  c : |x.ofLp 2| < 4.8
  rw [abs_lt] at a b c
  --> a : -2.9 < x.ofLp 0 ∧ x.ofLp 0 < 2.9;  b : -4.1 < x.ofLp 1 ∧ x.ofLp 1 < 4.1
  --> c : -4.8 < x.ofLp 2 ∧ x.ofLp 2 < 4.8
  rw [mem_closedBall_zero_iff]; apply le_of_sq_le_sq _ (by norm_num)
  --> ⊢ ‖x‖ ^ 2 ≤ 8 ^ 2
  rw [nsq,Fin.sum_univ_three]; /-> ⊢ x.ofLp 0 ^ 2 + x.ofLp 1 ^ 2 + x.ofLp 2 ^ 2 ≤ 8 ^ 2 -/ nlinarith [a.1,a.2,b.1,b.2,c.1,c.2]
lemma kinI {f : Cf 41 → ℝ} (h : ContDiff ℝ (⊤:ℕ∞) f) (s : HasCompactSupport f) (v) : Integrable fun x => fderiv ℝ f x v^2 := by
  simpa using (Loc.c (continuous_const (y:=1))).sq ((h.continuous_fderiv (by simp)).clm_apply continuous_const) (s.fderiv_apply ℝ v)
lemma kinE (u f x) : kinetic (Sy u).mass f x=∑ i, ∑ k, 0.5*fderiv ℝ f x (Pi.single i (ee k))^2 :=
  sum_congr rfl fun i _ => sum_congr rfl fun k _ => by change _/(2*(1:ℝ))=_; unfold ee; /-> ⊢ (fderiv ℝ f x) (Pi.single i (EuclideanSpace.single k 1)) ^ 2 / (2 * 1) = 0.5 * (fderiv ℝ f x) (Pi.single i (EuclideanSpace.single k 1)) ^ 2 -/ ring
lemma enI (u) {f : Cf 41 → ℝ} (h : ContDiff ℝ (⊤:ℕ∞) f) (s : HasCompactSupport f) : HI (fun x => kinetic (Sy u).mass f x+(Sy u).potential x*f x^2) ((Sy u).energy f) := by
  refine ⟨Integrable.add ?_ ((locV u).sq h.continuous s),rfl⟩
  --> ⊢ Integrable (kinetic (Sy u).mass f) volume
  rw [funext (kinE u f)]
  --> ⊢ Integrable (fun x => ∑ i, ∑ k, 0.5 * (fderiv ℝ f x) (Pi.single i (ee k)) ^ 2) volume
  exact integrable_finset_sum _ fun _ _ => integrable_finset_sum _ fun _ _ => (kinI h s _).const_mul _

abbrev Pm := Equiv.Perm (Fin 41)
irreducible_def PS : Finset Pm := univ
@[simp] lemma mPS (σ) : σ ∈ PS := by rw [PS_def]; /-> ⊢ σ ∈ univ -/ exact mem_univ _
def Pres (σ : Pm) := ∀ i, (σ i).val/21=i.val/21
open Classical in
def sg (σ : Pm) : ℝ := if Pres σ then ((Equiv.Perm.sign σ : ℤ) : ℝ) else 0
lemma sg0 {σ} (h : ¬Pres σ) : sg σ=0 := if_neg h
lemma sgs (σ) {i j : Fin 41} (h : i≠j) (e : i.val/21=j.val/21) : sg (σ*Equiv.swap i j)= -sg σ := by
  have a (k) : (Equiv.swap i j k).val/21=k.val/21 := by rw [Equiv.swap_apply_def]; /-> ⊢ ↑(if k = i then j else if k = j then i else k) / 21 = ↑k / 21 -/ split_ifs <;> simp_all
  have : Pres (σ*Equiv.swap i j) ↔ Pres σ := ⟨fun h k => by simpa [a] using h (Equiv.swap i j k),fun h k => (h _).trans (a k)⟩
  by_cases p : Pres σ <;> simp [sg,this,p,h]
def Sl (f : Fin 41 → Space → ℝ) (x : Cf 41) := ∑ σ ∈ PS, sg σ*∏ k, f (σ k) (x k)
def Sd (f u : Fin 41 → Space → ℝ) (i) (x : Cf 41) := ∑ σ ∈ PS, sg σ*(u (σ i) (x i)*∏ k ∈ univ.erase i, f (σ k) (x k))
lemma Sdd (f i x) : Sd f f i x=Sl f x := sum_congr rfl fun σ _ => by rw [← mul_prod_erase univ _ (mem_univ i)]
def NN := ∑ σ ∈ PS, sg σ^2
lemma NNp : 0< NN := sum_pos' (fun _ _ => sq_nonneg _) ⟨1,mPS _,by simp [sg,Pres]⟩
lemma two (σ τ : Pm) (i j) (h : ∀ k, k≠j → k≠i → σ k=τ k) : τ=σ ∨ τ=σ*Equiv.swap i j := …  -- left out, as it's much like another proof
section
variable {f : Fin 41 → Space → ℝ} {S : Fin 41 → Fin 41 → ℝ} (hS : ∀ a b, HI (fun x => f a x*f b x) (S a b)) (oS : ∀ a b, a.val/21=b.val/21 → S a b=if a=b then 1 else 0)
include oS
lemma prd (σ τ s) : sg σ*sg τ*∏ k ∈ s, S (σ k) (τ k)=if ∀ k ∈ s, σ k=τ k then sg σ*sg τ else 0 := by
  by_cases a : Pres σ; swap; /-> a : ¬Pres σ -/ simp [sg0 a]
  --> a : Pres σ
  by_cases b : Pres τ; swap; /-> b : ¬Pres τ -/ simp [sg0 b]
  --> b : Pres τ
  simp [fun k => oS _ _ ((a k).trans (b k).symm),prod_boole]
include hS
lemma sl1 {u : Fin 41 → Space → ℝ} {w : Space → ℝ} {A : Fin 41 → Fin 41 → ℝ} (h : ∀ a b, HI (fun x => w x*(u a x*u b x)) (A a b)) : HI (fun x => ∑ i, w (x i)*Sd f u i x^2) (NN*∑ a, A a a) := by
  refine (HI.sum univ fun i _ => HI.sum PS fun σ _ => HI.sum PS fun τ _ => (fub1 i (fun k => hS (σ k) (τ k)) (h (σ i) (τ i))).mul (sg σ*sg τ)).to (fun x => sum_congr rfl fun i _ => ?_) ?_
  --> x : Cf (40 + 1);  i : Fin (40 + 1);  x✝ : i ∈ univ
  --> ⊢ ∑ i_1 ∈ PS, ∑ i_2 ∈ PS, sg i_1 * sg i_2 * (w (x i) * (u (i_1 i) (x i) * u (i_2 i) (x i)) * ∏ k ∈ univ.erase i, f (i_1 k) (x k) * f (i_2 k) (x k)) = w (x i) * Sd f u i x ^ 2
  · rw [sq,Sd,sum_mul_sum]; simp only [mul_sum,prod_mul_distrib]; /-> ⊢ ∑ x_1 ∈ PS, ∑ x_2 ∈ PS, sg x_1 * sg x_2 * (w (x i) * (u (x_1 i) (x i) * u (x_2 i) (x i)) * ((∏ x_3 ∈ univ.erase i, f (x_1 x_3) (x x_3)) * ∏ x_3 ∈ univ.erase i, f (x_2 x_3) (x x_3))) = ∑ x_1 ∈ PS, ∑ i_1 ∈ PS, w (x i) * (sg x_1 * (u (x_1 i) (x i) * ∏ k ∈ univ.erase i, f (x_1 k) (x k)) * (sg i_1 * (u (i_1 i) (x i) * ∏ k ∈ univ.erase i, f (i_1 k) (x k)))) -/ exact sum_congr rfl fun _ _ => sum_congr rfl fun _ _ => by ring
  --> ⊢ ∑ i, ∑ i_1 ∈ PS, ∑ i_2 ∈ PS, sg i_1 * sg i_2 * (A (i_1 i) (i_2 i) * ∏ k ∈ univ.erase i, S (i_1 k) (i_2 k)) = NN * ∑ a, A a a
  rw [sum_comm,NN,sum_mul]; refine sum_congr rfl fun σ _ => ?_
  --> σ : Pm;  x✝ : σ ∈ PS
  --> ⊢ ∑ x, ∑ i ∈ PS, sg σ * sg i * (A (σ x) (i x) * ∏ k ∈ univ.erase x, S (σ k) (i k)) = sg σ ^ 2 * ∑ a, A a a
  rw [← Equiv.sum_comp σ fun a => A a a,mul_sum]; refine sum_congr rfl fun i _ => ?_
  --> i : Fin (40 + 1);  x✝ : i ∈ univ
  --> ⊢ ∑ i_1 ∈ PS, sg σ * sg i_1 * (A (σ i) (i_1 i) * ∏ k ∈ univ.erase i, S (σ k) (i_1 k)) = sg σ ^ 2 * A (σ i) (σ i)
  simp only [mul_left_comm _ (A _ _),prd oS]
  --> ⊢ (∑ x ∈ PS, A (σ i) (x i) * if ∀ k ∈ univ.erase i, σ k = x k then sg σ * sg x else 0) = sg σ ^ 2 * A (σ i) (σ i)
  rw [sum_eq_single_of_mem σ (mPS _)]; /-> ⊢ (A (σ i) (σ i) * if ∀ k ∈ univ.erase i, σ k = σ k then sg σ * sg σ else 0) = sg σ ^ 2 * A (σ i) (σ i) -/ (· simp; /-> ⊢ A (σ i) (σ i) * (sg σ * sg σ) = sg σ ^ 2 * A (σ i) (σ i) -/ ring)
  --> ⊢ ∀ b ∈ PS, b ≠ σ → (A (σ i) (b i) * if ∀ k ∈ univ.erase i, σ k = b k then sg σ * sg b else 0) = 0
  intro τ _ n; rw [if_neg,mul_zero]; intro e
  --> τ : Pm;  a✝ : τ ∈ PS;  n : τ ≠ σ;  e : ∀ k ∈ univ.erase i, σ k = τ k  ⊢ False
  have := two σ τ i i fun k a _ => e k (by simpa)
  --> this : τ = σ ∨ τ = σ * Equiv.swap i i
  simp [n,← Equiv.Perm.one_def] at this
lemma sl2 {w : Space → Space → ℝ} {A : Fin 41 → Fin 41 → Fin 41 → Fin 41 → ℝ} (h : ∀ a b c d, HI (fun x : Space × Space => w x.1 x.2*(f a x.1*f b x.1*f c x.2*f d x.2)) (A a b c d)) : HI (fun x => ∑ i, ∑ j ∈ univ.erase i, w (x i) (x j)*Sl f x^2) (NN*∑ a, ∑ b, (A a a b b-if a.val/21=b.val/21 then A a b b a else 0)) := by
  refine (HI.sum univ fun i _ => HI.sum (univ.erase i) fun j hj => HI.sum PS fun σ _ => HI.sum PS fun τ _ => (fub2 i j (ne_of_mem_erase hj) (fun k => hS (σ k) (τ k)) (h (σ i) (τ i) (σ j) (τ j))).mul (sg σ*sg τ)).to (fun x => sum_congr rfl fun i _ => sum_congr rfl fun j hj => ?_) ?_
  --> x : Cf (39 + 2);  i : Fin (39 + 2);  x✝ : i ∈ univ;  j : Fin (39 + 2);  hj : j ∈ univ.erase i
  --> ⊢ ∑ i_1 ∈ PS, ∑ i_2 ∈ PS, sg i_1 * sg i_2 * (w (x i, x j).1 (x i, x j).2 * (f (i_1 i) (x i, x j).1 * f (i_2 i) (x i, x j).1 * f (i_1 j) (x i, x j).2 * f (i_2 j) (x i, x j).2) * ∏ k ∈ (univ.erase i).erase j, f (i_1 k) (x k) * f (i_2 k) (x k)) = w (x i) (x j) * Sl f x ^ 2
  · rw [← Sdd f i,sq,Sd,sum_mul_sum]; simp only [mul_sum,prod_mul_distrib,← mul_prod_erase _ _ hj]; exact sum_congr rfl fun _ _ => sum_congr rfl fun _ _ => by ring
  --> ⊢ ∑ i, ∑ i_1 ∈ univ.erase i, ∑ i_2 ∈ PS, ∑ i_3 ∈ PS, sg i_2 * sg i_3 * (A (i_2 i) (i_3 i) (i_2 i_1) (i_3 i_1) * ∏ k ∈ (univ.erase i).erase i_1, S (i_2 k) (i_3 k)) = NN * …
  simp only [sum_comm (s:=erase _ _) (t:=PS)]
  --> ⊢ ∑ x, ∑ x_1 ∈ PS, ∑ y ∈ PS, ∑ x_2 ∈ univ.erase x, sg x_1 * sg y * (A (x_1 x) (y x) (x_1 x_2) (y x_2) * ∏ k ∈ (univ.erase x).erase x_2, S (x_1 k) (y k)) = …
  rw [sum_comm,NN,sum_mul]; refine sum_congr rfl fun σ _ => ?_
  --> σ : Pm;  x✝ : σ ∈ PS
  --> ⊢ ∑ x, ∑ y ∈ PS, ∑ x_1 ∈ univ.erase x, sg σ * sg y * (A (σ x) (y x) (σ x_1) (y x_1) * ∏ k ∈ (univ.erase x).erase x_1, S (σ k) (y k)) = sg σ ^ 2 * …
  symm; rw [← Equiv.sum_comp σ,mul_sum]; refine sum_congr rfl fun i _ => ?_
  --> i : Fin 41;  x✝ : i ∈ univ
  --> ⊢ sg σ ^ 2 * ∑ b, (A (σ i) (σ i) b b - if ↑(σ i) / 21 = ↑b / 21 then A (σ i) b b (σ i) else 0) = ∑ y ∈ PS, ∑ x ∈ univ.erase i, sg σ * sg y * (A (σ i) (y i) (σ x) (y x) * ∏ k ∈ (univ.erase i).erase x, S (σ k) (y k))
  rw [← Equiv.sum_comp σ,← sum_erase univ (a:=i) (by simp),mul_sum,sum_comm]; refine sum_congr rfl fun j hj => ?_
  --> j : Fin 41;  hj : j ∈ univ.erase i
  --> ⊢ sg σ ^ 2 * (A (σ i) (σ i) (σ j) (σ j) - if ↑(σ i) / 21 = ↑(σ j) / 21 then A (σ i) (σ j) (σ j) (σ i) else 0) = ∑ x ∈ PS, sg σ * sg x * (A (σ i) (x i) (σ j) (x j) * ∏ k ∈ (univ.erase i).erase j, S (σ k) (x k))
  have ij := (ne_of_mem_erase hj).symm
  --> ij : i ≠ j
  simp only [mul_left_comm _ (A _ _ _ _),prd oS]
  --> ⊢ … = ∑ x ∈ PS, A (σ i) (x i) (σ j) (x j) * if ∀ k ∈ (univ.erase i).erase j, σ k = x k then sg σ * sg x else 0
  rw [sum_eq_add_of_mem σ (σ*Equiv.swap i j) (mPS _) (mPS _) (by simpa using ij)]
  --> ⊢ … = (A (σ i) (σ i) (σ j) (σ j) * if ∀ k ∈ (univ.erase i).erase j, σ k = σ k then sg σ * sg σ else 0) + A (σ i) ((σ * Equiv.swap i j) i) (σ j) ((σ * Equiv.swap i j) j) * if ∀ k ∈ (univ.erase i).erase j, σ k = (σ * Equiv.swap i j) k then sg σ * sg (σ * Equiv.swap i j) else 0
  · have : ∀ k ∈ (univ.erase i).erase j, σ k=(σ*Equiv.swap i j) k := by simp +contextual [Equiv.swap_apply_def]
    rw [if_pos this]
    --> ⊢ … = … + … * (sg σ * sg (σ * Equiv.swap i j))
    by_cases p : Pres σ; swap; /-> p : ¬Pres σ -/ simp [sg0 p]
    --> p : Pres σ
    rw [p i,p j]
    --> ⊢ sg σ ^ 2 * (A (σ i) (σ i) (σ j) (σ j) - if ↑i / 21 = ↑j / 21 then A (σ i) (σ j) (σ j) (σ i) else 0) = …
    by_cases e : i.val/21=j.val/21
    --> e : ↑i / 21 = ↑j / 21
    · simp [e,sgs σ ij e]; /-> ⊢ sg σ ^ 2 * (A (σ i) (σ i) (σ j) (σ j) - A (σ i) (σ j) (σ j) (σ i)) = A (σ i) (σ i) (σ j) (σ j) * (sg σ * sg σ) + -(A (σ i) (σ j) (σ j) (σ i) * (sg σ * sg σ)) -/ ring
    --> e : ¬↑i / 21 = ↑j / 21
    · rw [sg0 (σ:=σ*_) fun q => e (by simpa [p i] using q j)]; simp [e]; /-> ⊢ sg σ ^ 2 * A (σ i) (σ i) (σ j) (σ j) = A (σ i) (σ i) (σ j) (σ j) * (sg σ * sg σ) -/ ring
  --> ⊢ ∀ c ∈ PS, c ≠ σ ∧ c ≠ σ * Equiv.swap i j → (A (σ i) (c i) (σ j) (c j) * if ∀ k ∈ (univ.erase i).erase j, σ k = c k then sg σ * sg c else 0) = 0
  intro τ _ n; rw [if_neg,mul_zero]; intro e
  --> τ : Pm;  a✝ : τ ∈ PS;  n : τ ≠ σ ∧ τ ≠ σ * Equiv.swap i j
  --> e : ∀ k ∈ (univ.erase i).erase j, σ k = τ k  ⊢ False
  have := two σ τ i j fun k a b => e k (by simp [a,b])
  --> this : τ = σ ∨ τ = σ * Equiv.swap i j
  tauto
end
lemma cutoff : ∃ h d : ℝ → ℝ, ContDiff ℝ (⊤:ℕ∞) h ∧ (∀ x, HasDerivAt h (d x) x) ∧ (∀ x, |d x|≤1.1) ∧ (∀ x, 1≤ x → h x=0 ∧ d x=0) ∧ ∀ x, 0≤ x → 0≤ h x ∧ h x≤1 ∧ 1-1.1*x≤ h x := by
  let b : ContDiffBump (0.5:ℝ) := ⟨0.46,0.5,by norm_num,by norm_num⟩
  let n := b.normed volume
  have c : Continuous n := b.continuous_normed
  have p : ∀ x, 0≤ n x := b.nonneg_normed
  have u (x) : n x≤1.1 := (b.normed_le_div_measure_closedBall_rIn volume x).trans (by norm_num [b,Measure.real])
  have s : Function.support n=Set.Ioo 0 1 := by rw [b.support_normed_eq,Real.ball_eq_Ioo]; /-> ⊢ Set.Ioo (0.5 - b.rOut) (0.5 + b.rOut) = Set.Ioo 0 1 -/ norm_num [b]
  have d (x) := (c.integral_hasStrictDerivAt 0 x).hasDerivAt.const_sub 1
  --> d : ∀ (x : ℝ), HasDerivAt (fun x => 1 - ∫ (x : ℝ) in 0..x, n x) (-n x) x
  refine ⟨_,_,contDiff_infty_iff_deriv.2 ⟨fun x => (d x).differentiableAt,?_⟩,d,fun x => by rw [abs_neg,abs_of_nonneg (p x)]; exact u x,fun x h => ⟨?_,?_⟩,fun x h => ⟨?_,?_,?_⟩⟩
  --> ⊢ ContDiff ℝ (↑⊤) (deriv fun x => 1 - ∫ (x : ℝ) in 0..x, n x)
  · rw [funext fun x => (d x).deriv]; /-> ⊢ ContDiff ℝ ↑⊤ fun x => -n x -/ exact b.contDiff_normed.neg
  --> x : ℝ;  h : 1 ≤ x  ⊢ 1 - ∫ (x : ℝ) in 0..x, n x = 0
  · rw [intervalIntegral.integral_eq_integral_of_support_subset (by rw [s]; grind),b.integral_normed,sub_self]
  --> x : ℝ;  h : 1 ≤ x  ⊢ -n x = 0
  · rw [neg_eq_zero,← Function.notMem_support,s]; /-> ⊢ x ∉ Set.Ioo 0 1 -/ grind
  --> x : ℝ;  h : 0 ≤ x  ⊢ 0 ≤ 1 - ∫ (x : ℝ) in 0..x, n x
  · rw [intervalIntegral.integral_of_le h,sub_nonneg]; /-> ⊢ ∫ (x : ℝ) in Set.Ioc 0 x, n x ∂volume ≤ 1 -/ exact (setIntegral_le_integral b.integrable_normed (.of_forall p)).trans b.integral_normed.le
  --> x : ℝ;  h : 0 ≤ x  ⊢ 1 - ∫ (x : ℝ) in 0..x, n x ≤ 1
  · exact sub_le_self _ (intervalIntegral.integral_nonneg h fun x _ => p x)
  --> x : ℝ;  h : 0 ≤ x  ⊢ 1 - 1.1 * x ≤ 1 - ∫ (x : ℝ) in 0..x, n x
  · have := intervalIntegral.integral_mono (μ:=volume) h (c.intervalIntegrable _ _) intervalIntegrable_const u
    --> this : ∫ (u : ℝ) in 0..x, n u ≤ ∫ (u : ℝ) in 0..x, 1.1
    simp at this; /-> this : ∫ (u : ℝ) in 0..x, n u ≤ x * 1.1 -/ linarith
def ba (a : ℕ) := gs (al a) fun k => vv a k
def bd (k : Fin 3) (a : ℕ) (x : Space) := (vv a k-2*al a*x k)*ba a x
def ti (t : ℕ) := gs 0 fun k => tl t k
def ww (x : Space) := ∑ t ∈ range 6, tw t*ti t x
def ob (u : ℕ → Space → ℝ) (i : Fin 41) (x : Space) := ∑ a ∈ range nb, CC i a*u a x
@[simp] lemma ti6 (x) : ti 6 x=1 := by simp [ti,gs,tl,Fin.sum_univ_three]
lemma twp (t x) : 0< tw t*ti t x := mul_pos (exp_pos _) (exp_pos _)
lemma wwp (x) : 0≤ ww x := sum_nonneg fun _ _ => (twp ..).le
lemma tb (t a b x) : gs (al a+al b) (fun k => tl t k+(vv a k+vv b k)) x=ti t x*(ba a x*ba b x) := by simp only [ti,ba,gs_m,zero_add]
lemma mSe (t a b) : ms (al a+al b) (fun k => tl t k+(vv a k+vv b k))=mS t a b := by simp only [ms,mS,pc,sum_range]
section
variable {a b : ℕ} (h : 0< al a+al b)
include h
lemma iS (t) : HI (fun x => ti t x*(ba a x*ba b x)) (mS t a b) := (gs_i h _).to (tb t a b) (mSe ..)
lemma iT (t k) : HI (fun x => ti t x*(bd k a x*bd k b x)) (mT t k a b) :=
  (gs_t h (fun k => tl t k+(vv a k+vv b k)) k (vv a k) (2*al a) (vv b k) (2*al b)).to (fun x => by rw [tb,bd,bd]; ring) (by rw [mSe]; /-> ⊢ mS t a b * ((vv a ↑k - 2 * al a * ((tl t ↑k + (vv a ↑k + vv b ↑k)) / (2 * (al a + al b)))) * (vv b ↑k - 2 * al b * ((tl t ↑k + (vv a ↑k + vv b ↑k)) / (2 * (al a + al b)))) + 2 * al a * (2 * al b) / (2 * (al a + al b))) = mT t (↑k) a b -/ rfl)
lemma iU (t) : HI (fun x => ti t x*(UU x*(ba a x*ba b x))) (mU t a b) :=
  (HI.sum (range 2) fun c _ => (gs_u h (fun k => tl t k+(vv a k+vv b k)) (Rn c)).mul (ZZ c)).to (fun x => by simp only [tb,UU,sum_range_succ,sum_range_zero]; ring) (by simp only [mSe,mU,sum_range,pc,Rn])
end
lemma iW {f : Space → ℝ} {m : ℕ → ℝ} (h : ∀ t, HI (fun x => ti t x*f x) (m t)) : HI (fun x => ww x*f x) (∑ t ∈ range 6, tw t*m t) :=
  (HI.sum _ fun t _ => (h t).mul (tw t)).to (fun x => by simp only [ww,sum_mul,mul_assoc]) rfl
def w2 (x y : Space) := 0.5*(1/‖x-y‖)+2.2*(ww x*UU y)
lemma iE {a b c d} (h : 0< al a+al b) (k : 0< al c+al d) : HI (fun x : Space × Space => w2 x.1 x.2*(ba a x.1*ba b x.1*ba c x.2*ba d x.2)) (m2 a b c d) :=
  (((gs_e h k (fun k => tl 6 k+(vv a k+vv b k)) (fun k => tl 6 k+(vv c k+vv d k))).mul 0.5).add (((iW (iS h)).pr (iU k 6)).mul 2.2)).to (fun x => by simp only [tb,ti6,w2]; ring) (by simp only [mSe,m2,ipair,mW,sum_range,pc])
lemma ob1 {u : ℕ → Space → ℝ} {w : Space → ℝ} {m : ℕ → ℕ → ℝ} (h : ∀ a ∈ range nb, ∀ b ∈ range nb, HI (fun x => w x*(u a x*u b x)) (m a b)) (i j) : HI (fun x => w x*(ob u i x*ob u j x)) (∑ a ∈ range nb, ∑ b ∈ range nb, CC i a*CC j b*m a b) :=
  (HI.sum _ fun a ha => HI.sum _ fun b hb => (h a ha b hb).mul (CC i a*CC j b)).to (fun x => by rw [ob,ob,sum_mul_sum]; simp only [mul_sum]; exact sum_congr rfl fun _ _ => sum_congr rfl fun _ _ => by ring) rfl
lemma sc3 {α β γ} (s : Finset α) (t : Finset β) (u : Finset γ) (f : α → β → γ → ℝ) : ∑ a ∈ s, ∑ b ∈ t, ∑ c ∈ u, f a b c=∑ b ∈ t, ∑ c ∈ u, ∑ a ∈ s, f a b c := by rw [sum_comm]; exact sum_congr rfl fun _ _ => sum_comm
lemma sc4 {α β} (s : Finset α) (t : Finset β) (f : α → α → β → β → ℝ) : ∑ a ∈ s, ∑ d ∈ s, ∑ b ∈ t, ∑ c ∈ t, f a d b c=∑ b ∈ t, ∑ c ∈ t, ∑ a ∈ s, ∑ d ∈ s, f a d b c := (sum_congr rfl fun _ _ => sc3 ..).trans (sc3 ..)
macro "sc" : tactic => `(tactic| refine Finset.sum_congr rfl fun _ _ => ?_)
lemma orth (H : ∀ i<21, 0< NO i) (i j : Fin 41) (e : i.val/21=j.val/21) : ∑ a ∈ range nb, ∑ b ∈ range nb, CC i a*CC j b*mS 6 a b=if i=j then 1 else 0 := by
  let B := fun i j => ∑ a ∈ range 21, ∑ b ∈ range 21, OO i a*OO j b*Gm a b
  have m (a b) : mS 6 a b=mS 6 b a := by simp only [mS,pc,add_comm]
  have g (a b) : Gm a b=Gm b a := by unfold Gm; rw [sum_comm]; sc; sc; rw [m]; /-> x✝² : x✝³ ∈ range nb;  x✝ : x✝¹ ∈ range nb  ⊢ rw0 a x✝¹ * rw0 b x✝³ * mS 6 x✝³ x✝¹ = rw0 b x✝³ * rw0 a x✝¹ * mS 6 x✝³ x✝¹ -/ ring
  have s (i j) : B i j=B j i := by simp only [B]; rw [sum_comm]; sc; sc; rw [g]; /-> x✝² : x✝³ ∈ range 21;  x✝ : x✝¹ ∈ range 21  ⊢ OO i x✝¹ * OO j x✝³ * Gm x✝³ x✝¹ = OO j x✝³ * OO i x✝¹ * Gm x✝³ x✝¹ -/ ring
  have o (i) : i<21 → ∀ j< i, B i j=0 := by
    induction i using Nat.strong_induction_on with | _ i ih => ?_
    --> ih : ∀ m < i, m < 21 → ∀ j < m, B m j = 0
    intro hi j hj
    --> e : ↑i✝ / 21 = ↑j✝ / 21;  hi : i < 21;  j : ℕ;  hj : j < i
    let c := fun j => ∑ c ∈ range 21, OO j c*Gm i c
    have r (a) : OO i a=(if a=i then 1 else 0)-∑ k ∈ range i, c k/NO k*OO k a := by rw [OO]; /-> ⊢ (if a = i then 1.0 else 0) - ∑ j ∈ range i, ((∑ c ∈ range 21, OO j c * Gm i c) / ∑ b ∈ range 21, ∑ c ∈ range 21, OO j b * OO j c * Gm b c) * OO j a = … -/ norm_num [c,NO]
    have : B i j=c j-∑ k ∈ range i, c k/NO k*B k j := by
      simp only [B,r,sub_mul,sum_sub_distrib]; congr 1
      --> ⊢ ∑ x ∈ range 21, ∑ x_1 ∈ range 21, (if x = i then 1 else 0) * OO j x_1 * Gm x x_1 = c j
      · simp [c,hi]
      --> ⊢ ∑ x ∈ range 21, ∑ x_1 ∈ range 21, (∑ k ∈ range i, c k / NO k * OO k x) * OO j x_1 * Gm x x_1 = ∑ x ∈ range i, c x / NO x * ∑ a ∈ range 21, ∑ b ∈ range 21, OO x a * OO j b * Gm a b
      · simp only [sum_mul,mul_sum]; rw [sc3 (range i)]; sc; sc; sc; /-> x✝⁴ : x✝⁵ ∈ range 21;  x✝² : x✝³ ∈ range 21;  x✝ : x✝¹ ∈ range i  ⊢ c x✝¹ / NO x✝¹ * OO x✝¹ x✝⁵ * OO j x✝³ * Gm x✝⁵ x✝³ = c x✝¹ / NO x✝¹ * (OO x✝¹ x✝⁵ * OO j x✝³ * Gm x✝⁵ x✝³) -/ ring
    rw [this,sum_eq_single_of_mem j (mem_range.2 hj)]
    --> ⊢ c j - c j / NO j * B j j = 0
    · exact sub_eq_zero.2 (div_mul_cancel₀ _ (H j (by omega)).ne').symm
    --> ⊢ ∀ b ∈ range i, b ≠ j → c b / NO b * B b j = 0
    intro k hk n; rw [mem_range] at hk
    --> k : ℕ;  hk : k < i;  n : k ≠ j  ⊢ c k / NO k * B k j = 0
    rcases n.lt_or_gt with l|l
    --> l : k < j
    · rw [s,ih j hj (by omega) k l,mul_zero]
    --> l : j < k
    · rw [ih k hk (by omega) j l,mul_zero]
  trans B (i.val%21) (j.val%21)/(√(NO (i.val%21))*√(NO (j.val%21)))
  --> ⊢ … = B (↑i % 21) (↑j % 21) / (√(NO (↑i % 21)) * √(NO (↑j % 21)))
  · simp only [CC,div_mul_div_comm,sum_mul_sum]; simp only [B,Gm,mul_sum,sum_div,sum_mul]; rw [sc4]; sc; sc; sc; sc; /-> x✝⁷ : ℕ;  x✝⁶ : x✝⁷ ∈ range 21;  x✝⁵ : ℕ;  x✝⁴ : x✝⁵ ∈ range 21;  x✝³ : ℕ;  x✝² : x✝³ ∈ range nb;  x✝¹ : ℕ;  x✝ : x✝¹ ∈ range nb  ⊢ OO (↑i % 21) x✝⁷ * rw0 x✝⁷ x✝³ * (OO (↑j % 21) x✝⁵ * rw0 x✝⁵ x✝¹) / (√(NO (↑i % 21)) * √(NO (↑j % 21))) * mS 6 x✝³ x✝¹ = OO (↑i % 21) x✝⁷ * OO (↑j % 21) x✝⁵ * (rw0 x✝⁷ x✝³ * rw0 x✝⁵ x✝¹ * mS 6 x✝³ x✝¹) / (√(NO (↑i % 21)) * √(NO (↑j % 21))) -/ ring
  --> ⊢ B (↑i % 21) (↑j % 21) / (√(NO (↑i % 21)) * √(NO (↑j % 21))) = if i = j then 1 else 0
  split_ifs with q
  --> q : i = j  ⊢ B (↑i % 21) (↑j % 21) / (√(NO (↑i % 21)) * √(NO (↑j % 21))) = 1
  · have := H (j.val%21) (by omega)
    --> this : 0 < NO (↑j % 21)
    rw [q,mul_self_sqrt this.le]; /-> ⊢ B (↑j % 21) (↑j % 21) / NO (↑j % 21) = 1 -/ exact div_self this.ne'
  --> q : ¬i = j  ⊢ B (↑i % 21) (↑j % 21) / (√(NO (↑i % 21)) * √(NO (↑j % 21))) = 0
  rcases (by omega : i.val%21< j.val%21 ∨ j.val%21< i.val%21) with l|l
  --> l : ↑i % 21 < ↑j % 21
  · rw [s,o _ (by omega) _ l,zero_div]
  --> l : ↑j % 21 < ↑i % 21
  · rw [o _ (by omega) _ l,zero_div]
def Ph := Sl (ob ba)
def Pd (k) := Sd (ob ba) (ob (bd k))
def w1 (c : ℝ) (x : Space) := 1.5*(3*bb+bb^2)*ww x+2.2*(ww x*UU x)-UU x+c/41
def Maj (c : ℝ) (x : Cf 41) := ∑ k, ∑ i, (0.5+bb/6*ww (x i))*Pd k i x^2+∑ i, w1 c (x i)*Ph x^2+∑ i, ∑ j ∈ univ.erase i, w2 (x i) (x j)*Ph x^2
lemma majI (A : ∀ a< nb, 0< al a) (H : ∀ i<21, 0< NO i) (c) : HI (Maj c) (NN*e0+NN*(e1+c)+NN*e2) := by
  have p {a b} (ha : a ∈ range nb) (hb : b ∈ range nb) := add_pos (A a (mem_range.1 ha)) (A b (mem_range.1 hb))
  --> p : ∀ {a b : ℕ}, a ∈ range nb → b ∈ range nb → 0 < al a + al b
  have S0 := ob1 fun a ha b hb => iS (p ha hb) 6
  --> S0 : ∀ (i j : Fin 41), HI (fun x => ti 6 x * (ob ba i x * ob ba j x)) (∑ a ∈ range nb, ∑ b ∈ range nb, CC (↑i) a * CC (↑j) b * mS 6 a b)
  have S := S0; simp only [ti6,one_mul] at S
  --> S : ∀ (i j : Fin 41), HI (fun x => ob ba i x * ob ba j x) (∑ a ∈ range nb, ∑ b ∈ range nb, CC (↑i) a * CC (↑j) b * mS 6 a b)
  have tr (m : ℕ → ℕ → ℝ) : ∑ i : Fin 41, ∑ a ∈ range nb, ∑ b ∈ range nb, CC i a*CC i b*m a b=∑ a ∈ range nb, ∑ b ∈ range nb, DT a b*m a b := by rw [sc3]; sc; sc; /-> x✝³ : ℕ;  x✝² : x✝³ ∈ range nb;  x✝¹ : ℕ;  x✝ : x✝¹ ∈ range nb  ⊢ ∑ a, CC (↑a) x✝³ * CC (↑a) x✝¹ * m x✝³ x✝¹ = DT x✝³ x✝¹ * m x✝³ x✝¹ -/ rw [DT,sum_range,sum_mul]
  refine HI.add (HI.add ?_ ?_) ?_
  --> ⊢ HI (fun x => ∑ k, ∑ i, (0.5 + bb / 6 * ww (x i)) * Pd k i x ^ 2) (NN * e0)
  · rw [e0,sum_range,mul_sum]; refine HI.sum _ fun k _ => ?_
    --> k : Fin 3;  x✝ : k ∈ univ
    --> ⊢ HI (fun x => …) (NN * ∑ a ∈ range nb, ∑ b ∈ range nb, DT a b * (0.5 * mT 6 (↑k) a b + bb / 6 * ∑ t ∈ range 6, tw t * mT t (↑k) a b))
    rw [← tr]
    --> ⊢ HI … (NN * ∑ i, ∑ a ∈ range nb, ∑ b ∈ range nb, CC (↑i) a * CC (↑i) b * …)
    exact sl1 S (orth H) (ob1 (w:=fun x => 0.5+bb/6*ww x) fun a ha b hb => (((iT (p ha hb) 6 k).mul 0.5).add ((iW fun t => iT (p ha hb) t k).mul (bb/6))).to (fun x => by rw [ti6]; ring) rfl)
  --> ⊢ HI (fun x => ∑ i, w1 c (x i) * Ph x ^ 2) (NN * (e1 + c))
  · have := sl1 S (orth H) (ob1 (u:=ba) (w:=w1 0) fun a ha b hb => ((((iW (iS (p ha hb))).mul (1.5*(3*bb+bb^2))).add ((iW (iU (p ha hb))).mul 2.2)).sub (iU (p ha hb) 6)).to (fun x => by rw [ti6,w1]; ring) rfl)
    --> this : HI (fun x => ∑ i, w1 0 (x i) * Sd (ob ba) (ob ba) i x ^ 2) (NN * ∑ a, ∑ a_1 ∈ range nb, ∑ b ∈ range nb, CC (↑a) a_1 * CC (↑a) b * (1.5 * (3 * bb + bb ^ 2) * ∑ t ∈ range 6, tw t * mS t a_1 b + 2.2 * ∑ t ∈ range 6, tw t * mU t a_1 b - mU 6 a_1 b))
    refine (this.add ((sl1 S (orth H) S0).mul (c/41))).to (fun x => ?_) ?_
    --> x : Cf 41
    --> ⊢ ∑ i, w1 0 (x i) * Sd (ob ba) (ob ba) i x ^ 2 + c / 41 * ∑ i, ti 6 (x i) * Sd (ob ba) (ob ba) i x ^ 2 = ∑ i, w1 c (x i) * Ph x ^ 2
    · rw [mul_sum,← sum_add_distrib]; sc; simp only [Sdd,ti6,w1,Ph]; /-> x✝¹ : Fin 41;  x✝ : x✝¹ ∈ univ  ⊢ (1.5 * (3 * bb + bb ^ 2) * ww (x x✝¹) + 2.2 * (ww (x x✝¹) * UU (x x✝¹)) - UU (x x✝¹) + 0 / 41) * Sl (ob ba) x ^ 2 + c / 41 * (1 * Sl (ob ba) x ^ 2) = (1.5 * (3 * bb + bb ^ 2) * ww (x x✝¹) + 2.2 * (ww (x x✝¹) * UU (x x✝¹)) - UU (x x✝¹) + c / 41) * Sl (ob ba) x ^ 2 -/ ring
    --> ⊢ NN * ∑ a, ∑ a_1 ∈ range nb, ∑ b ∈ range nb, CC (↑a) a_1 * CC (↑a) b * (1.5 * (3 * bb + bb ^ 2) * ∑ t ∈ range 6, tw t * mS t a_1 b + 2.2 * ∑ t ∈ range 6, tw t * mU t a_1 b - mU 6 a_1 b) + c / 41 * (NN * ∑ a, ∑ a_1 ∈ range nb, ∑ b ∈ range nb, CC (↑a) a_1 * CC (↑a) b * mS 6 a_1 b) = NN * (e1 + c)
    · rw [tr]; simp only [orth H _ _ rfl,e1,mW,if_true,sum_const,card_univ,Fintype.card_fin]; /-> ⊢ NN * ∑ a ∈ range nb, ∑ b ∈ range nb, DT a b * (1.5 * (3 * bb + bb ^ 2) * ∑ t ∈ range 6, tw t * mS t a b + 2.2 * ∑ t ∈ range 6, tw t * mU t a b - mU 6 a b) + c / 41 * (NN * 41 • 1) = NN * (∑ a ∈ range nb, ∑ b ∈ range nb, DT a b * (1.5 * (3 * bb + bb ^ 2) * ∑ t ∈ range 6, tw t * mS t a b + 2.2 * ∑ t ∈ range 6, tw t * mU t a b - mU 6 a b) + c) -/ ring
  --> ⊢ HI (fun x => ∑ i, ∑ j ∈ univ.erase i, w2 (x i) (x j) * Ph x ^ 2) (NN * e2)
  refine (sl2 (w:=w2) S (orth H) fun i j k l => (HI.sum (range nb) fun a ha => HI.sum (range nb) fun b hb => HI.sum (range nb) fun c hc => HI.sum (range nb) fun d hd => (iE (p ha hb) (p hc hd)).mul (CC i a*CC j b*CC k c*CC l d)).to (fun x => ?_) rfl).to (fun _ => rfl) ?_
  --> i j k l : Fin 41;  x : Space × Space
  --> ⊢ ∑ i_1 ∈ range nb, ∑ i_2 ∈ range nb, ∑ i_3 ∈ range nb, ∑ i_4 ∈ range nb, CC (↑i) i_1 * CC (↑j) i_2 * CC (↑k) i_3 * CC (↑l) i_4 * (w2 x.1 x.2 * (ba i_1 x.1 * ba i_2 x.1 * ba i_3 x.2 * ba i_4 x.2)) = w2 x.1 x.2 * (ob ba i x.1 * ob ba j x.1 * ob ba k x.2 * ob ba l x.2)
  · simp only [ob,mul_assoc]; simp only [sum_mul]; simp only [mul_sum]; sc; sc; sc; sc; /-> x✝⁷ : ℕ;  x✝⁶ : x✝⁷ ∈ range nb;  x✝⁵ : ℕ;  x✝⁴ : x✝⁵ ∈ range nb;  x✝³ : ℕ;  x✝² : x✝³ ∈ range nb;  x✝¹ : ℕ;  x✝ : x✝¹ ∈ range nb  ⊢ CC (↑i) x✝⁷ * (CC (↑j) x✝⁵ * (CC (↑k) x✝³ * (CC (↑l) x✝¹ * (w2 x.1 x.2 * (ba x✝⁷ x.1 * (ba x✝⁵ x.1 * (ba x✝³ x.2 * ba x✝¹ x.2))))))) = w2 x.1 x.2 * (CC (↑i) x✝⁷ * ba x✝⁷ x.1 * (CC (↑j) x✝⁵ * ba x✝⁵ x.1 * (CC (↑k) x✝³ * ba x✝³ x.2 * (CC (↑l) x✝¹ * ba x✝¹ x.2)))) -/ ring
  --> ⊢ NN * ∑ a, ∑ b, (∑ i ∈ range nb, ∑ i_1 ∈ range nb, ∑ i_2 ∈ range nb, ∑ i_3 ∈ range nb, CC (↑a) i * CC (↑a) i_1 * CC (↑b) i_2 * CC (↑b) i_3 * m2 i i_1 i_2 i_3 - if ↑a / 21 = ↑b / 21 then ∑ i ∈ range nb, ∑ i_1 ∈ range nb, ∑ i_2 ∈ range nb, ∑ i_3 ∈ range nb, CC (↑a) i * CC (↑b) i_1 * CC (↑b) i_2 * CC (↑a) i_3 * m2 i i_1 i_2 i_3 else 0) = NN * e2
  congr 1
  --> ⊢ ∑ a, ∑ b, (∑ i ∈ range nb, ∑ i_1 ∈ range nb, ∑ i_2 ∈ range nb, ∑ i_3 ∈ range nb, CC (↑a) i * CC (↑a) i_1 * CC (↑b) i_2 * CC (↑b) i_3 * m2 i i_1 i_2 i_3 - if ↑a / 21 = ↑b / 21 then ∑ i ∈ range nb, ∑ i_1 ∈ range nb, ∑ i_2 ∈ range nb, ∑ i_3 ∈ range nb, CC (↑a) i * CC (↑b) i_1 * CC (↑b) i_2 * CC (↑a) i_3 * m2 i i_1 i_2 i_3 else 0) = e2
  have e (p : Prop) [Decidable p] (x : ℝ) : (if p then x else 0)=(if p then 1 else 0)*x := by simp
  simp only [e _ (Finset.sum _ _),mul_sum,← sum_sub_distrib]
  --> ⊢ ∑ x, ∑ x_1, ∑ x_2 ∈ range nb, ∑ x_3 ∈ range nb, ∑ x_4 ∈ range nb, ∑ x_5 ∈ range nb, (CC (↑x) x_2 * CC (↑x) x_3 * CC (↑x_1) x_4 * CC (↑x_1) x_5 * m2 x_2 x_3 x_4 x_5 - (if ↑x / 21 = ↑x_1 / 21 then 1 else 0) * (CC (↑x) x_2 * CC (↑x_1) x_3 * CC (↑x_1) x_4 * CC (↑x) x_5 * m2 x_2 x_3 x_4 x_5)) = e2
  rw [sc4,e2]; sc; sc; rw [sc4]; sc; sc
  --> x✝⁷ : ℕ;  x✝⁶ : x✝⁷ ∈ range nb;  x✝⁵ : ℕ;  x✝⁴ : x✝⁵ ∈ range nb;  x✝³ : ℕ;  x✝² : x✝³ ∈ range nb
  --> x✝¹ : ℕ;  x✝ : x✝¹ ∈ range nb
  --> ⊢ ∑ a, ∑ d, (CC (↑a) x✝⁷ * CC (↑a) x✝⁵ * CC (↑d) x✝³ * CC (↑d) x✝¹ * m2 x✝⁷ x✝⁵ x✝³ x✝¹ - (if ↑a / 21 = ↑d / 21 then 1 else 0) * (CC (↑a) x✝⁷ * CC (↑d) x✝⁵ * CC (↑d) x✝³ * CC (↑a) x✝¹ * m2 x✝⁷ x✝⁵ x✝³ x✝¹)) = (DT x✝⁷ x✝⁵ * DT x✝³ x✝¹ - DS 0 x✝⁷ x✝¹ * DS 0 x✝³ x✝⁵ - DS 1 x✝⁷ x✝¹ * DS 1 x✝³ x✝⁵) * m2 x✝⁷ x✝⁵ x✝³ x✝¹
  simp only [DT,DS,sum_range,sum_mul_sum,← sum_sub_distrib]; simp only [sum_mul]
  --> ⊢ … = ∑ x, ∑ i, ((CC (↑x) x✝⁷ * CC (↑x) x✝⁵ * (CC (↑i) x✝³ * CC (↑i) x✝¹) - (if ↑x / 21 = 0 then CC (↑x) x✝⁷ * CC (↑x) x✝¹ else 0) * if ↑i / 21 = 0 then CC (↑i) x✝³ * CC (↑i) x✝⁵ else 0) - (if ↑x / 21 = 1 then CC (↑x) x✝⁷ * CC (↑x) x✝¹ else 0) * if ↑i / 21 = 1 then CC (↑i) x✝³ * CC (↑i) x✝⁵ else 0) * m2 x✝⁷ x✝⁵ x✝³ x✝¹
  refine sum_congr rfl fun i _ => sum_congr rfl fun j _ => ?_
  --> x✝⁸ : x✝⁹ ∈ range nb;  i : Fin 41;  x✝¹ : i ∈ univ;  j : Fin 41;  x✝ : j ∈ univ  ⊢ (long)
  rcases (by omega : i.val/21=0 ∨ i.val/21=1) with a|a <;> rcases (by omega : j.val/21=0 ∨ j.val/21=1) with b|b <;> simp only [a,b,if_true,zero_ne_one,one_ne_zero,if_false] <;> ring
lemma wwd (K : 0< kk) (x k) : ∃ d, HasDerivAt (fun t : ℝ => ww (x+t•ee k)) d 0 ∧ |d|≤ kk*ww x := by
  refine ⟨_,HasDerivAt.fun_sum fun t _ => (gs_d _ _ x k).const_mul (tw t),(abs_sum_le_sum_abs _ _).trans ?_⟩
  --> ⊢ ∑ i ∈ range 6, |tw i * ((tl i ↑k - 2 * 0 * x.ofLp k) * gs 0 (fun k => tl i ↑k) x)| ≤ kk * ww x
  rw [ww,mul_sum]; refine sum_le_sum fun t _ => ?_
  --> t : ℕ;  x✝ : t ∈ range 6
  --> ⊢ |tw t * ((tl t ↑k - 2 * 0 * x.ofLp k) * gs 0 (fun k => tl t ↑k) x)| ≤ kk * (tw t * ti t x)
  rw [mul_left_comm,abs_mul]; refine mul_le_mul ?_ (abs_of_pos (twp t x)).le (abs_nonneg _) K.le
  --> ⊢ |tl t ↑k - 2 * 0 * x.ofLp k| ≤ kk
  unfold tl; /-> ⊢ |(if t = ↑k then kk else if t = ↑k + 3 then -kk else 0) - 2 * 0 * x.ofLp k| ≤ kk -/ split_ifs <;> simp [abs_of_pos K,K.le]
lemma wwr (K : 0< kk) (x) (h : ww x<1) : x ∈ region := by
  have a (t) (ht : t<6) := (single_le_sum (fun t _ => (twp t x).le) (mem_range.2 ht)).trans_lt h
  --> a : ∀ t < 6, tw t * ti t x < 1
  simp only [tw,ti,gs,← exp_add,exp_lt_one_iff,Fin.sum_univ_three,Nat.forall_lt_succ_right] at a
  norm_num [tl,side] at a
  --> a : ((((kk * x.ofLp 0 < kk * (29 / 10) ∧ kk * x.ofLp 1 < kk * (41 / 10)) ∧ kk * x.ofLp 2 < kk * (24 / 5)) ∧ -(kk * (29 / 10)) < kk * x.ofLp 0) ∧ -(kk * (41 / 10)) < kk * x.ofLp 1) ∧ -(kk * (24 / 5)) < kk * x.ofLp 2
  obtain ⟨⟨⟨⟨⟨a,b⟩,c⟩,d⟩,e⟩,f⟩ := a
  --> f : -(kk * (24 / 5)) < kk * x.ofLp 2;  e : -(kk * (41 / 10)) < kk * x.ofLp 1
  --> d : -(kk * (29 / 10)) < kk * x.ofLp 0;  c : kk * x.ofLp 2 < kk * (24 / 5)
  --> a : kk * x.ofLp 0 < kk * (29 / 10);  b : kk * x.ofLp 1 < kk * (41 / 10)
  refine ⟨?_,?_,?_⟩ <;> rw [abs_lt] <;> constructor <;> nlinarith
lemma upper (K : 0< kk) (A : ∀ a< nb, 0< al a) (H : ∀ i<21, 0< NO i) {E : ℝ} (cp : E≤408/4.228) (hE : e0+e1+e2+408/4.228< E) : ∃ f, (Sy 21).IsState f ∧ (Sy 21).energy f< E := by
  obtain ⟨h,d,hs,hd,db,h1,h0⟩ := cutoff
  --> h d : ℝ → ℝ;  hs : ContDiff ℝ (↑⊤) h;  hd : ∀ (x : ℝ), HasDerivAt h (d x) x
  --> db : ∀ (x : ℝ), |d x| ≤ 1.1;  h1 : ∀ (x : ℝ), 1 ≤ x → h x = 0 ∧ d x = 0
  --> h0 : ∀ (x : ℝ), 0 ≤ x → 0 ≤ h x ∧ h x ≤ 1 ∧ 1 - 1.1 * x ≤ h x
  let W := fun x : Cf 41 => ∑ i, ww (x i)
  have Wp (x) : 0≤ W x := sum_nonneg fun _ _ => wwp _
  have Wi (x : Cf 41) (i) : ww (x i)≤ W x := single_le_sum (fun i _ => wwp (x i)) (mem_univ i)
  let f := fun x => h (W x)*Ph x
  have fs : ContDiff ℝ (⊤:ℕ∞) f := by simp only [f,W,Ph,Sl,ob,ba,ww,ti]; /-> ⊢ ContDiff ℝ ↑⊤ fun x => h (∑ i, ∑ t ∈ range 6, tw t * gs 0 (fun k => tl t ↑k) (x i)) * ∑ σ ∈ PS, sg σ * ∏ k, ∑ a ∈ range nb, CC (↑(σ k)) a * gs (al a) (fun k => vv a ↑k) (x k) -/ fun_prop
  have fr (x) (n : f x≠0) (i) : x i ∈ region := wwr K _ ((Wi x i).trans_lt (not_le.1 fun l => n (by simp only [f,(h1 _ l).1,zero_mul])))
  have fc : HasCompactSupport f := .intro (isCompact_univ_pi fun _ => isCompact_closedBall (0:Space) 8) fun x n => by_contra fun z => n fun i _ => regc _ (fr x z i)
  have fp : Pauli 21 f := by
    intro i j n e x
    --> i j : Fin 41;  n : i ≠ j;  e : ↑i < 21 ↔ ↑j < 21;  x : Fin 41 → Space
    --> ⊢ f (x ∘ ⇑(Equiv.swap i j)) = -f x
    simp only [f]; rw [show W (x ∘ Equiv.swap i j)=W x from Equiv.sum_comp (Equiv.swap i j) fun i => ww (x i),← mul_neg]; congr 1
    --> ⊢ Ph (x ∘ ⇑(Equiv.swap i j)) = -Ph x
    simp only [Ph,Sl,← sum_neg_distrib]
    --> ⊢ ∑ σ ∈ PS, sg σ * ∏ k, ob ba (σ k) ((x ∘ ⇑(Equiv.swap i j)) k) = ∑ x_1 ∈ PS, -(sg x_1 * ∏ k, ob ba (x_1 k) (x k))
    refine sum_equiv (Equiv.mulRight (Equiv.swap i j)) (by simp) fun σ _ => ?_
    --> σ : Pm;  x✝ : σ ∈ PS
    --> ⊢ … = -(sg ((Equiv.mulRight (Equiv.swap i j)) σ) * ∏ k, ob ba (((Equiv.mulRight (Equiv.swap i j)) σ) k) (x k))
    rw [← Equiv.prod_comp (Equiv.swap i j)]; /-> ⊢ sg σ * ∏ i_1, ob ba (σ ((Equiv.swap i j) i_1)) ((x ∘ ⇑(Equiv.swap i j)) ((Equiv.swap i j) i_1)) = … -/ simp [sgs σ n (by omega)]
  have kin (x i k) : 0.5*fderiv ℝ f x (Pi.single i (ee k))^2≤(0.5+bb/6*ww (x i))*Pd k i x^2+0.5*(3*bb+bb^2)*Ph x^2*ww (x i) := by
    obtain ⟨z,hz,zb⟩ := wwd K (x i) k
    --> z : ℝ;  hz : HasDerivAt (fun t => ww (x i + t • ee k)) z 0;  zb : |z| ≤ kk * ww (x i)
    have a : HasDerivAt (fun t : ℝ => W (x+t•(Pi.single i (ee k) : Cf 41))) z 0 := by
      refine (hz.add_const (∑ j ∈ univ.erase i, ww (x j))).congr_of_eventuallyEq (.of_forall fun t => ?_)
      --> t : ℝ  ⊢ … t = (fun x_1 => ww (x i + x_1 • ee k) + ∑ j ∈ univ.erase i, ww (x j)) t
      simp only [W]; rw [← add_sum_erase _ _ (mem_univ i)]
      --> ⊢ ww ((x + t • Pi.single i (ee k)) i) + ∑ x_1 ∈ univ.erase i, ww ((x + t • Pi.single i (ee k)) x_1) = ww (x i + t • ee k) + ∑ j ∈ univ.erase i, ww (x j)
      exact congrArg₂ _ (by simp) (sum_congr rfl fun j hj => by simp [ne_of_mem_erase hj])
    have o (j) : HasDerivAt (fun t : ℝ => ob ba j (x i+t•ee k)) (ob (bd k) j (x i)) 0 := HasDerivAt.fun_sum fun a _ => (gs_d ..).const_mul _
    have b : HasDerivAt (fun t : ℝ => Ph (x+t•(Pi.single i (ee k) : Cf 41))) (Pd k i x) 0 := by
      refine (HasDerivAt.fun_sum (u:=PS) fun σ _ => ((o (σ i)).mul_const (∏ j ∈ univ.erase i, ob ba (σ j) (x j))).const_mul (sg σ)).congr_of_eventuallyEq (.of_forall fun t => ?_)
      --> t : ℝ
      --> ⊢ … t = (fun y => ∑ i_1 ∈ PS, sg i_1 * (ob ba (i_1 i) (x i + y • ee k) * ∏ j ∈ univ.erase i, ob ba (i_1 j) (x j))) t
      simp only [Ph,← Sdd _ i,Sd]; sc
      --> x✝¹ : Pm;  x✝ : x✝¹ ∈ PS
      --> ⊢ sg x✝¹ * (ob ba (x✝¹ i) ((x + t • Pi.single i (ee k)) i) * ∏ k_1 ∈ univ.erase i, ob ba (x✝¹ k_1) ((x + t • Pi.single i (ee k)) k_1)) = sg x✝¹ * (ob ba (x✝¹ i) (x i + t • ee k) * ∏ j ∈ univ.erase i, ob ba (x✝¹ j) (x j))
      exact congrArg _ (congrArg₂ _ (by simp) (prod_congr rfl fun j hj => by simp [ne_of_mem_erase hj]))
    rw [fdv fs (((hd _).comp 0 a).mul b)]; simp only [Function.comp,zero_smul,add_zero]
    --> ⊢ 0.5 * (d (W x) * z * Ph x + h (W x) * Pd k i x) ^ 2 ≤ …
    have wp := wwp (x i)
    --> wp : 0 ≤ ww (x i)
    have bp : 0< bb := by unfold bb; /-> ⊢ 0 < 1.1 * kk -/ positivity
    have u : |d (W x)*z|≤ bb*ww (x i) := by rw [abs_mul,bb,mul_assoc]; /-> ⊢ |d (W x)| * |z| ≤ 1.1 * (kk * ww (x i)) -/ exact mul_le_mul (db _) zb (abs_nonneg _) (by norm_num)
    have v : |d (W x)*z|≤ bb := by
      rcases le_total 1 (W x) with l|l
      --> l : 1 ≤ W x
      · simp [(h1 _ l).2,bp.le]
      --> l : W x ≤ 1
      · exact u.trans (mul_le_of_le_one_right bp.le ((Wi x i).trans l))
    obtain ⟨p,q,-⟩ := h0 _ (Wp x)
    --> p : 0 ≤ h (W x);  q : h (W x) ≤ 1
    generalize d (W x)*z=y at *
    --> y : ℝ;  u : |y| ≤ bb * ww (x i);  v : |y| ≤ bb  ⊢ 0.5 * (y * Ph x + h (W x) * Pd k i x) ^ 2 ≤ …
    generalize h (W x)=c at p q ⊢
    --> c : ℝ;  p : 0 ≤ c;  q : c ≤ 1  ⊢ 0.5 * (y * Ph x + c * Pd k i x) ^ 2 ≤ …
    have y2 := mul_le_mul v u (abs_nonneg _) bp.le; rw [abs_mul_abs_self] at y2
    --> y2 : y * y ≤ bb * (bb * ww (x i))
    have : |y*c|≤ bb*ww (x i) := by rw [abs_mul,abs_of_nonneg p]; /-> ⊢ |y| * c ≤ bb * ww (x i) -/ exact (mul_le_of_le_one_right (abs_nonneg _) q).trans u
    obtain ⟨l,r⟩ := abs_le.1 this
    --> l : -(bb * ww (x i)) ≤ y * c;  r : y * c ≤ bb * ww (x i)
    linarith [mul_le_mul_of_nonneg_right l (sq_nonneg (Pd k i x-3*Ph x)),mul_le_mul_of_nonneg_right r (sq_nonneg (Pd k i x+3*Ph x)),mul_le_mul_of_nonneg_right y2 (sq_nonneg (Ph x)),mul_le_mul_of_nonneg_right (pow_le_one₀ p q (n:=2)) (sq_nonneg (Pd k i x))]
  have N := HI.of (f:=fun x => f x^2) (by simpa using (Loc.c (continuous_const (y:=1))).sq fs.continuous fc)
  --> N : HI (fun x => f x ^ 2) (∫ (x : Cf 41), f x ^ 2)
  have L := ((enI 21 fs fc).sub (N.mul E)).le (majI A H (408/4.228-E)) fun x => by
    --> x : Fin 41 → Space
    --> ⊢ kinetic (Sy 21).mass f x + (Sy 21).potential x * f x ^ 2 - E * f x ^ 2 ≤ Maj (408 / 4.228 - E) x
    have k := sum_le_sum (s:=univ) fun k _ => sum_le_sum (s:=univ) fun i _ => kin x i k
    --> k : ∑ i, ∑ i_1, 0.5 * (fderiv ℝ f x) (Pi.single i_1 (ee i)) ^ 2 ≤ ∑ i, ∑ i_1, ((0.5 + bb / 6 * ww (x i_1)) * Pd i i_1 x ^ 2 + 0.5 * (3 * bb + bb ^ 2) * Ph x ^ 2 * ww (x i_1))
    rw [sum_comm,← kinE 21] at k
    --> k : kinetic (Sy 21).mass f x ≤ …
    simp only [sum_add_distrib,← mul_sum,sum_const,card_univ,Fintype.card_fin,nsmul_eq_mul] at k
    --> k : kinetic (Sy 21).mass f x ≤ ∑ x_1, ∑ x_2, (0.5 + bb / 6 * ww (x x_2)) * Pd x_1 x_2 x ^ 2 + 0.5 * (3 * bb + bb ^ 2) * Ph x ^ 2 * (↑3 * ∑ i, ww (x i))
    have e : ∑ i, w1 (408/4.228-E) (x i)+∑ i, ∑ j ∈ univ.erase i, w2 (x i) (x j)=Vee x+(408/4.228-E)+1.5*(3*bb+bb^2)*W x+(2.2*W x-1)*∑ i, UU (x i) := by
      simp only [w1,w2,Vee,W,sum_add_distrib,← mul_sum,sum_erase_eq_sub (mem_univ _),mul_sub,sum_sub_distrib,← sum_mul,sum_const,card_univ,Fintype.card_fin]; ring
    simp only [Maj,← sum_mul]; rw [add_assoc,← add_mul,e,pot]
    --> ⊢ kinetic (Sy 21).mass f x + (fun x => Vee x - ∑ i, UU (x i) + 408 / 4.228) x * f x ^ 2 - E * f x ^ 2 ≤ ∑ k, ∑ i, (0.5 + bb / 6 * ww (x i)) * Pd k i x ^ 2 + (Vee x + (408 / 4.228 - E) + 1.5 * (3 * bb + bb ^ 2) * W x + (2.2 * W x - 1) * ∑ i, UU (x i)) * Ph x ^ 2
    obtain ⟨p,q,r⟩ := h0 _ (Wp x)
    --> p : 0 ≤ h (W x);  q : h (W x) ≤ 1;  r : 1 - 1.1 * W x ≤ h (W x)
    have v : 0≤ Vee x+(408/4.228-E) := add_nonneg (by unfold Vee; positivity) (by linarith)
    have u : 0≤∑ i, UU (x i) := sum_nonneg fun _ _ => sum_nonneg fun _ _ => by unfold ZZ; /-> x✝³ : Fin 41;  x✝² : x✝³ ∈ univ;  x✝¹ : ℕ;  x✝ : x✝¹ ∈ range 2  ⊢ 0 ≤ ↑(if x✝¹ = 0 then 24 else 17) * (1 / ‖x x✝³ - Rn x✝¹‖) -/ split_ifs <;> positivity
    have a := mul_le_mul_of_nonneg_right (pow_le_one₀ p q (n:=2)) (mul_nonneg v (sq_nonneg (Ph x)))
    --> a : h (W x) ^ 2 * ((Vee x + (408 / 4.228 - E)) * Ph x ^ 2) ≤ 1 * ((Vee x + (408 / 4.228 - E)) * Ph x ^ 2)
    have b := mul_le_mul_of_nonneg_right (show 1-2.2*W x≤ h (W x)^2 by linarith [sq_nonneg (1-h (W x))]) (mul_nonneg u (sq_nonneg (Ph x)))
    --> b : (1 - 2.2 * W x) * ((∑ i, UU (x i)) * Ph x ^ 2) ≤ h (W x) ^ 2 * ((∑ i, UU (x i)) * Ph x ^ 2)
    rw [show f x=h (W x)*Ph x from rfl]; simp only [W] at a b ⊢; push_cast at k; linarith
  --> L : (Sy 21).energy f - E * ∫ (x : Cf 41), f x ^ 2 ≤ NN * e0 + NN * (e1 + (408 / 4.228 - E)) + NN * e2
  have L : (Sy 21).energy f< E*∫ x, f x^2 := by linarith [mul_lt_mul_of_pos_left hE NNp]
  have np : 0<∫ x, f x^2 := by
    by_cases z : f=fun _ => 0
    --> z : f = fun x => 0
    · rw [z] at L; /-> L : ((Sy 21).energy fun x => 0) < E * ∫ (x : Cf 41), (fun x => 0) x ^ 2 -/ simp [Particles.energy,kinetic] at L
    --> z : ¬f = fun x => 0
    obtain ⟨x,hx⟩ := Function.ne_iff.1 z
    --> x : Cf 41;  hx : f x ≠ 0
    exact integral_pos_of_integrable_nonneg_nonzero (x:=x) (fs.continuous.pow 2) N.1 (fun _ => sq_nonneg _) (pow_ne_zero _ hx)
  clear_value f
  obtain ⟨c,hc⟩ : ∃ c : ℝ, c^2=(∫ x, f x^2)⁻¹ := ⟨_,sq_sqrt (inv_pos.2 np).le⟩
  refine ⟨fun x => c*f x,⟨contDiff_const.mul fs,fc.mul_left,⟨fun i j a b x => by simp only [fp i j a b x,mul_neg],fun x n => fr x (right_ne_zero_of_mul n)⟩,?_⟩,?_⟩
  --> ⊢ ∫ (x : Fin 41 → Space), (fun x => c * f x) x ^ 2 = 1
  · simp only [mul_pow,integral_const_mul,hc,inv_mul_cancel₀ np.ne']
  --> ⊢ ((Sy 21).energy fun x => c * f x) < E
  refine (((enI 21 fs fc).mul (c^2)).to (fun x => ?_) rfl).2.trans_lt (by rw [hc,inv_mul_lt_iff₀ np]; /-> ⊢ (Sy 21).energy f < (∫ (x : Cf 41), f x ^ 2) * E -/ linarith)
  --> x : Fin 41 → Space
  --> ⊢ c ^ 2 * (kinetic (Sy 21).mass f x + (Sy 21).potential x * f x ^ 2) = kinetic (Sy 21).mass (fun x => c * f x) x + (Sy 21).potential x * (fun x => c * f x) x ^ 2
  simp only [kinE,fderiv_const_mul (fs.differentiable (by simp) x),ContinuousLinearMap.smul_apply,smul_eq_mul,mul_pow,← mul_sum]; /-> ⊢ c ^ 2 * (0.5 * ∑ i, ∑ i_1, (fderiv ℝ f x) (Pi.single i (ee i_1)) ^ 2 + (Sy 21).potential x * f x ^ 2) = 0.5 * (c ^ 2 * ∑ i, ∑ i_1, (fderiv ℝ f x) (Pi.single i (ee i_1)) ^ 2) + (Sy 21).potential x * (c ^ 2 * f x ^ 2) -/ ring

section
variable {V : Type*} [AddCommGroup V] [Module ℝ V]
def Cod (k : ℕ) (P : V → Prop) := ∀ S : Submodule ℝ V, FiniteDimensional ℝ S → ∃ T ≤ S, Module.finrank ℝ S≤ Module.finrank ℝ T+k ∧ ∀ f ∈ T, P f
lemma Cod.mono {k l} {P Q : V → Prop} (h : Cod k P) (a : k≤ l) (b : ∀ f, P f → Q f) : Cod l Q := fun S s => by
  --> ⊢ ∃ T ≤ S, Module.finrank ℝ ↥S ≤ Module.finrank ℝ ↥T + l ∧ ∀ f ∈ T, Q f
  obtain ⟨T,t,u,v⟩ := h S s; /-> T : Submodule ℝ V;  t : T ≤ S;  u : Module.finrank ℝ ↥S ≤ Module.finrank ℝ ↥T + k;  v : ∀ f ∈ T, P f -/ exact ⟨T,t,by omega,fun f h => b f (v f h)⟩
lemma Cod.and {k l} {P Q : V → Prop} (h : Cod k P) (g : Cod l Q) : Cod (k+l) fun f => P f ∧ Q f := fun S s => by
  --> ⊢ ∃ T ≤ S, Module.finrank ℝ ↥S ≤ Module.finrank ℝ ↥T + (k + l) ∧ ∀ f ∈ T, (fun f => P f ∧ Q f) f
  obtain ⟨T,t,u,v⟩ := h S s
  --> T : Submodule ℝ V;  t : T ≤ S;  u : Module.finrank ℝ ↥S ≤ Module.finrank ℝ ↥T + k;  v : ∀ f ∈ T, P f
  obtain ⟨U,a,b,c⟩ := g T (Submodule.finiteDimensional_of_le t)
  --> U : Submodule ℝ V;  a : U ≤ T;  b : Module.finrank ℝ ↥T ≤ Module.finrank ℝ ↥U + l;  c : ∀ f ∈ U, Q f
  exact ⟨U,a.trans t,by omega,fun f h => ⟨v f (a h),c f h⟩⟩
lemma Cod.triv {k} {P : V → Prop} (h : ∀ f, P f) : Cod k P := fun S _ => ⟨S,le_rfl,by omega,fun f _ => h f⟩
lemma Cod.all {ι} (s : Finset ι) {k : ι → ℕ} {P : ι → V → Prop} (h : ∀ i ∈ s, Cod (k i) (P i)) : Cod (∑ i ∈ s, k i) fun f => ∀ i ∈ s, P i f := by
  classical
  induction s using Finset.induction with
  --> h : ∀ i ∈ ∅, Cod (k i) (P i)  ⊢ Cod (∑ i ∈ ∅, k i) fun f => ∀ i ∈ ∅, P i f
  | empty => exact .triv (by simp)
  --> a : ι;  n : a ∉ s;  ih : (∀ i ∈ s, Cod (k i) (P i)) → Cod (∑ i ∈ s, k i) fun f => ∀ i ∈ s, P i f
  --> h : ∀ i ∈ insert a s, Cod (k i) (P i)  ⊢ Cod (∑ i ∈ insert a s, k i) fun f => ∀ i ∈ insert a s, P i f
  | insert a s n ih => simp only [forall_mem_insert,sum_insert n] at h ⊢; /-> h : Cod (k a) (P a) ∧ ∀ x ∈ s, Cod (k x) (P x)  ⊢ Cod (k a + ∑ i ∈ s, k i) fun f => P a f ∧ ∀ x ∈ s, P x f -/ exact h.1.and (ih h.2)
lemma Cod.lin (l : V → ℝ) (a : ∀ f g, l (f+g)=l f+l g) (b : ∀ (c:ℝ) f, l (c•f)=c*l f) : Cod 1 fun f => l f=0 := fun S s => by
  --> ⊢ ∃ T ≤ S, Module.finrank ℝ ↥S ≤ Module.finrank ℝ ↥T + 1 ∧ ∀ f ∈ T, (fun f => l f = 0) f
  let L : S →ₗ[ℝ] ℝ := ⟨⟨fun f => l f,fun f g => a f g⟩,fun c f => b c f⟩
  refine ⟨L.ker.map S.subtype,Submodule.map_subtype_le _ _,?_,by rintro _ ⟨f,h,rfl⟩; /-> f : ↥S;  h : f ∈ ↑L.ker  ⊢ l (S.subtype f) = 0 -/ exact h⟩
  --> ⊢ Module.finrank ℝ ↥S ≤ Module.finrank ℝ ↥(Submodule.map S.subtype L.ker) + 1
  have := L.finrank_range_add_finrank_ker
  --> this : Module.finrank ℝ ↥L.range + Module.finrank ℝ ↥L.ker = Module.finrank ℝ ↥S
  have r := L.range.finrank_le
  --> r : Module.finrank ℝ ↥L.range ≤ Module.finrank ℝ ℝ
  rw [Module.finrank_self] at r; rw [Submodule.finrank_map_subtype_eq]; /-> r : Module.finrank ℝ ↥L.range ≤ 1  ⊢ Module.finrank ℝ ↥S ≤ Module.finrank ℝ ↥L.ker + 1 -/ omega
lemma bex (q : LinearMap.BilinForm ℝ V) (s : ∀ f g, q f g=q g f) (g e) (a : ℝ) : q (g+a•e) (g+a•e)=q g g+2*a*q e g+a^2*q e e := by simp [s g e]; /-> ⊢ (q g) g + a * (q e) g + a * ((q e) g + a * (q e) e) = (q g) g + 2 * a * (q e) g + a ^ 2 * (q e) e -/ ring
lemma minmax (B : LinearMap.BilinForm ℝ V) (Bs : ∀ f g, B f g=B g f) (Bp : ∀ f, f≠0 → 0< B f f) (l : ℕ → ℝ) (Λ : ℝ) (hl : ∀ k, l k≤Λ) (n : ℕ) :
    ∀ (i : ℕ) (W : Submodule ℝ V) (q : LinearMap.BilinForm ℝ V) (η : ℝ), 0<η → l (i+n)=Λ → (∀ f g, q f g=q g f) →
    (∀ k, ∀ S ≤ W, k< Module.finrank ℝ S → ∃ f ∈ S, f≠0 ∧ (l (i+k)+η)*B f f≤ q f f) →
    ∃ (s : Finset ℕ) (e : ℕ → V), (∀ k ∈ s, i≤ k ∧ e k ∈ W) ∧ (∀ j ∈ s, ∀ k ∈ s, B (e j) (e k)=if j=k then 1 else 0) ∧ ∀ f ∈ W, Λ*B f f-∑ k ∈ s, (Λ-l k)*B (e k) f^2≤ q f f := by
  have B0 (f) : 0≤ B f f := by
    by_cases h : f=0
    --> h : f = 0
    exacts [by simp [h],(Bp f h).le]
  induction n using Nat.strong_induction_on with | _ n ih => ?_
  --> ih : ∀ m < n, ∀ (i : ℕ) (W : Submodule ℝ V) (q : LinearMap.BilinForm ℝ V) (η : ℝ), 0 < η → l (i + m) = Λ → (∀ (f g : V), (q f) g = (q g) f) → (∀ (k : ℕ), ∀ S ≤ W, k < Module.finrank ℝ ↥S → ∃ f ∈ S, f ≠ 0 ∧ (l (i + k) + η) * (B f) f ≤ (q f) f) → ∃ s e, (∀ k ∈ s, i ≤ k ∧ e k ∈ W) ∧ (∀ j ∈ s, ∀ k ∈ s, (B (e j)) (e k) = if j = k then 1 else 0) ∧ ∀ f ∈ W, Λ * (B f) f - ∑ k ∈ s, (Λ - l k) * (B (e k)) f ^ 2 ≤ (q f) f
  intro i W q η hη hn qs H
  --> i : ℕ;  W : Submodule ℝ V;  q : LinearMap.BilinForm ℝ V;  η : ℝ;  hη : 0 < η;  hn : l (i + n) = Λ
  --> qs : ∀ (f g : V), (q f) g = (q g) f
  --> H : ∀ (k : ℕ), ∀ S ≤ W, k < Module.finrank ℝ ↥S → ∃ f ∈ S, f ≠ 0 ∧ (l (i + k) + η) * (B f) f ≤ (q f) f
  have low (f) (hf : f ∈ W) : (l i+η)*B f f≤ q f f := by
    by_cases z : f=0; /-> z : f = 0 -/ simp [z]
    --> z : ¬f = 0
    obtain ⟨g,a,b,c⟩ := H 0 (ℝ ∙ f) (by simpa) (by simp [finrank_span_singleton z])
    --> g : V;  a : g ∈ ℝ ∙ f;  b : g ≠ 0;  c : (l (i + 0) + η) * (B g) g ≤ (q g) g
    obtain ⟨t,rfl⟩ := Submodule.mem_span_singleton.1 a
    --> t : ℝ;  a : t • f ∈ ℝ ∙ f;  b : t • f ≠ 0
    --> c : (l (i + 0) + η) * (B (t • f)) (t • f) ≤ (q (t • f)) (t • f)
    have := mul_self_pos.2 (left_ne_zero_of_smul b)
    --> this : 0 < t * t
    simp at c; apply le_of_mul_le_mul_left _ this; /-> c : (l i + η) * (t * (t * (B f) f)) ≤ t * (t * (q f) f)  ⊢ t * t * ((l i + η) * (B f) f) ≤ t * t * (q f) f -/ linarith
  rcases n with _|n
  --> ih : ∀ m < 0, ∀ (i : ℕ) (W : Submodule ℝ V) (q : LinearMap.BilinForm ℝ V) (η : ℝ), 0 < η → l (i + m) = Λ → (∀ (f g : V), (q f) g = (q g) f) → (∀ (k : ℕ), ∀ S ≤ W, k < Module.finrank ℝ ↥S → ∃ f ∈ S, f ≠ 0 ∧ (l (i + k) + η) * (B f) f ≤ (q f) f) → ∃ s e, (∀ k ∈ s, i ≤ k ∧ e k ∈ W) ∧ (∀ j ∈ s, ∀ k ∈ s, (B (e j)) (e k) = if j = k then 1 else 0) ∧ ∀ f ∈ W, Λ * (B f) f - ∑ k ∈ s, (Λ - l k) * (B (e k)) f ^ 2 ≤ (q f) f
  --> hn : l (i + 0) = Λ
  · exact ⟨∅,0,by simp,by simp,fun f h => by simp [← hn]; /-> f : V;  h : f ∈ W  ⊢ l i * (B f) f ≤ (q f) f -/ nlinarith [low f h,B0 f]⟩
  --> ih : ∀ m < n + 1, …;  hn : l (i + (n + 1)) = Λ
  by_cases ne : ∀ f ∈ W, f=0
  --> ne : ∀ f ∈ W, f = 0
  · exact ⟨∅,0,by simp,by simp,fun f h => by simp [ne f h]⟩
  --> ne : ¬∀ f ∈ W, f = 0
  push Not at ne
  --> ne : ∃ f ∈ W, f ≠ 0
  let A := (fun f => q f f/B f f) '' {f | f ∈ W ∧ f≠0}
  have An : A.Nonempty := Set.Nonempty.image _ ne
  have Al : l i+η ∈ lowerBounds A := by rintro _ ⟨f,⟨a,b⟩,rfl⟩; /-> f : V;  a : f ∈ W;  b : f ≠ 0  ⊢ l i + η ≤ (fun f => (q f) f / (B f) f) f -/ exact (le_div_iff₀ (Bp f b)).2 (low f a)
  obtain ⟨m,hm⟩ := Real.exists_isGLB An ⟨_,Al⟩
  --> m : ℝ;  hm : IsGLB A m
  have lm := hm.2 Al
  --> lm : l i + η ≤ m
  have pp (f) (h : f ∈ W) : m*B f f≤ q f f := by
    by_cases z : f=0; simp [z]
    --> z : ¬f = 0
    exact (le_div_iff₀ (Bp f z)).1 (hm.1 ⟨f,⟨h,z⟩,rfl⟩)
  obtain ⟨t,t0,t1,t2⟩ : ∃ t : ℝ, 0< t ∧ t≤1/2 ∧ t*(Λ+η-m)≤η/4 := by
    obtain ⟨t,a,b⟩ := exists_pos_mul_lt (show 0<η/4 by positivity) |Λ+η-m|
    --> t : ℝ;  a : 0 < t;  b : |Λ + η - m| * t < η / 4
    have p : 0< min t (1/2) := by positivity
    exact ⟨_,p,min_le_right _ _,by nlinarith [min_le_left t (1/2),le_abs_self (Λ+η-m),abs_nonneg (Λ+η-m)]⟩
  obtain ⟨e,eW,e1,eq⟩ : ∃ e ∈ W, B e e=1 ∧ q e e≤ m+t*η/8 := by
    obtain ⟨_,⟨f,⟨a,b⟩,rfl⟩,-,c⟩ := hm.exists_between (lt_add_of_pos_right m (show 0< t*η/8 by positivity))
    --> f : V;  a : f ∈ W;  b : f ≠ 0;  c : (fun f => (q f) f / (B f) f) f < m + t * η / 8
    have p := Bp f b
    --> p : 0 < (B f) f
    have s := mul_self_sqrt (inv_pos.2 p).le
    --> s : √((B f) f)⁻¹ * √((B f) f)⁻¹ = ((B f) f)⁻¹
    refine ⟨√(B f f)⁻¹•f,W.smul_mem _ a,?_,?_⟩ <;> simp only [map_smul,LinearMap.smul_apply,smul_eq_mul,← mul_assoc,s,inv_mul_eq_div]
    --> ⊢ (B f) f / (B f) f = 1
    exacts [div_self p.ne',c.le]
  have em := pp e eW; rw [e1] at em
  --> em : m * 1 ≤ (q e) e
  let W' := W ⊓ (B e).ker
  have cr (g) (h : g ∈ W') (a : ℝ) : 0≤ t*(q g g-m*B g g)+2*a*q e g+a^2*η/8 := by
    have := pp _ (W.add_mem (W.smul_mem t h.1) (W.smul_mem a eW))
    --> this : m * (B (t • g + a • e)) (t • g + a • e) ≤ (q (t • g + a • e)) (t • g + a • e)
    rw [bex q qs,bex B Bs] at this; simp [e1,show B e g=0 from h.2] at this
    --> this : m * (t * (t * (B g) g) + a ^ 2) ≤ t * (t * (q g) g) + 2 * a * (t * (q e) g) + a ^ 2 * (q e) e
    apply le_of_mul_le_mul_left _ t0; /-> ⊢ t * 0 ≤ t * (t * ((q g) g - m * (B g) g) + 2 * a * (q e) g + a ^ 2 * η / 8) -/ linarith [mul_le_mul_of_nonneg_left eq (sq_nonneg a)]
  have qe (f g) : ((1-t)•q+(t*m)•B) f g=(1-t)*q f g+t*m*B f g := rfl
  obtain ⟨s,u,s1,s2,s3⟩ := ih n (by omega) (i+1) W' ((1-t)•q+(t*m)•B) (η/2) (by positivity) (by rw [← hn]; congr 1; omega) (fun f g => by rw [qe,qe,qs,Bs]) (by
    --> ⊢ ∀ (k : ℕ), ∀ S ≤ W', k < Module.finrank ℝ ↥S → ∃ f ∈ S, f ≠ 0 ∧ (l (i + 1 + k) + η / 2) * (B f) f ≤ (((1 - t) • q + (t * m) • B) f) f
    intro k S SW hk
    --> k : ℕ;  S : Submodule ℝ V;  SW : S ≤ W';  hk : k < Module.finrank ℝ ↥S
    rw [show i+1+k=i+(k+1) by omega]; simp only [qe]
    --> ⊢ ∃ f ∈ S, f ≠ 0 ∧ (l (i + (k + 1)) + η / 2) * (B f) f ≤ (1 - t) * (q f) f + t * m * (B f) f
    have : FiniteDimensional ℝ S := Module.finite_of_finrank_pos (by omega)
    rcases le_or_gt (l (i+(k+1))+η/2) m with c|c
    --> c : l (i + (k + 1)) + η / 2 ≤ m
    · obtain ⟨f,a,b⟩ := S.ne_bot_iff.1 (by rintro rfl; /-> SW : ⊥ ≤ W';  hk : k < Module.finrank ℝ ↥⊥;  this : FiniteDimensional ℝ ↥⊥  ⊢ False -/ simp at hk)
      --> f : V;  a : f ∈ S;  b : f ≠ 0
      exact ⟨f,a,b,by linarith [mul_le_mul_of_nonneg_right c (B0 f),mul_le_mul_of_nonneg_left (pp f (SW a).1) (show 0≤1-t by linarith)]⟩
    --> c : m < l (i + (k + 1)) + η / 2
    have lt : S< S ⊔ ℝ ∙ e := left_lt_sup.2 fun h => by
      --> h : ℝ ∙ e ≤ S  ⊢ False
      have : B e e=0 := (SW (h (Submodule.mem_span_singleton_self e))).2
      linarith
    obtain ⟨f,a,b,d⟩ := H (k+1) (S ⊔ ℝ ∙ e) (sup_le (SW.trans inf_le_left) (by simpa)) (by have := Submodule.finrank_lt_finrank_of_lt lt; /-> this : Module.finrank ℝ ↥S < Module.finrank ℝ ↥(S ⊔ ℝ ∙ e)  ⊢ k + 1 < Module.finrank ℝ ↥(S ⊔ ℝ ∙ e) -/ omega)
    --> f : V;  a : f ∈ S ⊔ ℝ ∙ e;  b : f ≠ 0;  d : (l (i + (k + 1)) + η) * (B f) f ≤ (q f) f
    obtain ⟨g,hg,z,hz,rfl⟩ := Submodule.mem_sup.1 a
    --> g : V;  hg : g ∈ S;  z : V;  hz : z ∈ ℝ ∙ e;  a : g + z ∈ S ⊔ ℝ ∙ e;  b : g + z ≠ 0
    --> d : (l (i + (k + 1)) + η) * (B (g + z)) (g + z) ≤ (q (g + z)) (g + z)
    clear a; obtain ⟨a,rfl⟩ := Submodule.mem_span_singleton.1 hz
    --> a : ℝ;  hz : a • e ∈ ℝ ∙ e;  b : g + a • e ≠ 0
    --> d : (l (i + (k + 1)) + η) * (B (g + a • e)) (g + a • e) ≤ (q (g + a • e)) (g + a • e)
    rw [bex q qs,bex B Bs,e1,show B e g=0 from (SW hg).2] at d
    --> d : (l (i + (k + 1)) + η) * ((B g) g + 2 * a * 0 + a ^ 2 * 1) ≤ (q g) g + 2 * a * (q e) g + a ^ 2 * (q e) e
    have L := hl (i+(k+1))
    --> L : l (i + (k + 1)) ≤ Λ
    generalize l (i+(k+1))=y at *
    --> y : ℝ;  c : m < y + η / 2
    --> d : (y + η) * ((B g) g + 2 * a * 0 + a ^ 2 * 1) ≤ (q g) g + 2 * a * (q e) g + a ^ 2 * (q e) e
    --> L : y ≤ Λ  ⊢ ∃ f ∈ S, f ≠ 0 ∧ (y + η / 2) * (B f) f ≤ (1 - t) * (q f) f + t * m * (B f) f
    have key : (y+η-m)*B g g+a^2*η/4≤(1+t)*(q g g-m*B g g) := by
      have : q e e+3*η/8≤ y+η := by linarith [mul_le_mul_of_nonneg_right t1 hη.le]
      linarith [cr g (SW hg) (-a),mul_le_mul_of_nonneg_left this (sq_nonneg a)]
    refine ⟨g,hg,?_,?_⟩
    --> ⊢ g ≠ 0
    · rintro rfl
      --> hg : 0 ∈ S;  b : 0 + a • e ≠ 0
      --> d : (y + η) * ((B 0) 0 + 2 * a * 0 + a ^ 2 * 1) ≤ (q 0) 0 + 2 * a * (q e) 0 + a ^ 2 * (q e) e
      --> key : (y + η - m) * (B 0) 0 + a ^ 2 * η / 4 ≤ (1 + t) * ((q 0) 0 - m * (B 0) 0)  ⊢ False
      have : a≠0 := by rintro rfl; /-> hz : 0 • e ∈ ℝ ∙ e;  b : 0 + 0 • e ≠ 0;  d : (y + η) * ((B 0) 0 + 2 * 0 * 0 + 0 ^ 2 * 1) ≤ (q 0) 0 + 2 * 0 * (q e) 0 + 0 ^ 2 * (q e) e;  key : (y + η - m) * (B 0) 0 + 0 ^ 2 * η / 4 ≤ (1 + t) * ((q 0) 0 - m * (B 0) 0)  ⊢ False -/ simp at b
      have : 0< a^2*η/4 := by positivity
      simp at key; /-> key : a ^ 2 * η / 4 ≤ 0 -/ linarith
    --> ⊢ (y + η / 2) * (B g) g ≤ (1 - t) * (q g) g + t * m * (B g) g
    have k : (y+η-m)*B g g≤(1+t)*(q g g-m*B g g) := by linarith [mul_nonneg (sq_nonneg a) hη.le]
    linarith [mul_le_mul_of_nonneg_left k (show 0≤1-2*t by linarith),mul_le_mul_of_nonneg_left (pp g (SW hg).1) (sq_nonneg t),mul_le_mul_of_nonneg_right t2 (B0 g),mul_le_mul_of_nonneg_right L (mul_nonneg t0.le (B0 g))])
  --> s : Finset ℕ;  u : ℕ → V;  s1 : ∀ k ∈ s, i + 1 ≤ k ∧ u k ∈ W'
  --> s2 : ∀ j ∈ s, ∀ k ∈ s, (B (u j)) (u k) = if j = k then 1 else 0
  --> s3 : ∀ f ∈ W', Λ * (B f) f - ∑ k ∈ s, (Λ - l k) * (B (u k)) f ^ 2 ≤ (((1 - t) • q + (t * m) • B) f) f
  have ni (k) (h : k ∈ s) : k≠i := by have := (s1 k h).1; /-> this : i + 1 ≤ k -/ omega
  have o (k) (h : k ∈ s) : B e (u k)=0 := (s1 k h).2.2
  refine ⟨insert i s,fun k => if k=i then e else u k,?_,?_,fun f hf => ?_⟩
  --> ⊢ ∀ k ∈ insert i s, i ≤ k ∧ (fun k => if k = i then e else u k) k ∈ W
  · rw [forall_mem_insert]; /-> ⊢ (i ≤ i ∧ (fun k => if k = i then e else u k) i ∈ W) ∧ ∀ x ∈ s, i ≤ x ∧ (fun k => if k = i then e else u k) x ∈ W -/ exact ⟨by simpa,fun k h => ⟨by have := (s1 k h).1; omega,by simpa [ni k h] using (s1 k h).2.1⟩⟩
  --> ⊢ ∀ j ∈ insert i s, ∀ k ∈ insert i s, (B ((fun k => if k = i then e else u k) j)) ((fun k => if k = i then e else u k) k) = if j = k then 1 else 0
  · intro j a k b
    --> j : ℕ;  a : j ∈ insert i s;  k : ℕ;  b : k ∈ insert i s
    rcases mem_insert.1 a with a|a <;> rcases mem_insert.1 b with b|b
    --> a : j = i;  b : k = i
    · simp [a,b,e1]
    --> a : j = i;  b : k ∈ s
    · simp [a,ni k b,(ni k b).symm,o k b]
    --> a : j ∈ s;  b : k = i
    · simp [b,ni j a,Bs _ e,o j a]
    --> a : j ∈ s;  b : k ∈ s
    · simp [ni j a,ni k b,s2 j a k b]
  --> f : V;  hf : f ∈ W
  --> ⊢ Λ * (B f) f - ∑ k ∈ insert i s, (Λ - l k) * (B ((fun k => if k = i then e else u k) k)) f ^ 2 ≤ (q f) f
  obtain ⟨g,a,hg,rfl⟩ : ∃ (g : V) (a : ℝ), g ∈ W' ∧ f=g+a•e := ⟨f-B e f•e,B e f,⟨W.sub_mem hf (W.smul_mem _ eW),by simp [e1]⟩,by simp⟩
  --> ⊢ Λ * (B (g + a • e)) (g + a • e) - ∑ k ∈ insert i s, (Λ - l k) * … (g + a • e) ^ 2 ≤ (q (g + a • e)) (g + a • e)
  have z : B e g=0 := hg.2
  rw [bex q qs,bex B Bs,sum_insert fun h => ni i h rfl,sum_congr rfl (g:=fun k => (Λ-l k)*B (u k) g^2) fun k h => by simp [ni k h,Bs _ e,o k h]]
  --> ⊢ Λ * ((B g) g + 2 * a * (B e) g + a ^ 2 * (B e) e) - ((Λ - l i) * (B ((fun k => if k = i then e else u k) i)) (g + a • e) ^ 2 + ∑ k ∈ s, (Λ - l k) * (B (u k)) g ^ 2) ≤ (q g) g + 2 * a * (q e) g + a ^ 2 * (q e) e
  have := s3 g hg; rw [qe] at this
  --> this : Λ * (B g) g - ∑ k ∈ s, (Λ - l k) * (B (u k)) g ^ 2 ≤ (1 - t) * (q g) g + t * m * (B g) g
  simp only [if_true,map_add,map_smul,z,e1,smul_eq_mul]
  --> ⊢ Λ * ((B g) g + 2 * a * 0 + a ^ 2 * 1) - ((Λ - l i) * (0 + a * 1) ^ 2 + …) ≤ …
  linarith [cr g hg a,mul_le_mul_of_nonneg_left (show l i+η/8≤ q e e by linarith) (sq_nonneg a)]
end
def DD : Submodule ℝ (Space → ℝ) where
  carrier := {f | ContDiff ℝ (⊤:ℕ∞) f ∧ ∀ x, x ∉ region → f x=0}
  add_mem' a b := ⟨a.1.add b.1,fun x h => by simp [a.2 x h,b.2 x h]⟩
  zero_mem' := ⟨contDiff_const,fun _ _ => rfl⟩
  smul_mem' c _ a := ⟨a.1.const_smul c,fun x h => by simp [a.2 x h]⟩
lemma Ds (f : DD) : HasCompactSupport f.1 := .intro (isCompact_closedBall 0 8) fun x h => f.2.2 x fun k => h (regc x k)
@[fun_prop] lemma Dc (f : DD) : Continuous f.1 := f.2.1.continuous
lemma Dd (f : DD) : Differentiable ℝ f.1 := f.2.1.differentiable (by simp)
lemma Dc' (f : DD) (v) : Continuous fun x => fderiv ℝ f.1 x v := (f.2.1.continuous_fderiv (by simp)).clm_apply continuous_const
def dL (k : Fin 3) : DD →ₗ[ℝ] Space → ℝ where
  toFun f x := fderiv ℝ f.1 x (ee k)
  map_add' f g := by ext x; /-> x : Space  ⊢ (fderiv ℝ (↑(f + g)) x) (ee k) = ((fun x => (fderiv ℝ (↑f) x) (ee k)) + fun x => (fderiv ℝ (↑g) x) (ee k)) x -/ simp [fderiv_add (Dd f x) (Dd g x)]
  map_smul' c f := by ext x; /-> x : Space  ⊢ (fderiv ℝ (↑(c • f)) x) (ee k) = ((RingHom.id ℝ) c • fun x => (fderiv ℝ (↑f) x) (ee k)) x -/ simp [fderiv_const_smul (Dd f x)]
lemma mkB (L : DD →ₗ[ℝ] Space → ℝ) (c : ∀ f, Continuous (L f)) (s : ∀ f, HasCompactSupport (L f)) {w : Space → ℝ} (h : Loc w) : ∃ B : LinearMap.BilinForm ℝ DD, (∀ f g, B f g=B g f) ∧ ∀ f g, B f g=∫ x, w x*(L f x*L g x) := by
  have I (f g) := HI.of (h (fun x => L f x*L g x) ((c f).mul (c g)) (s g).mul_left)
  --> I : ∀ (f g : ↥DD), HI (fun x => w x * (L f x * L g x)) (∫ (x : Space), w x * (L f x * L g x))
  refine ⟨LinearMap.mk₂ ℝ (fun f g => ∫ x, w x*(L f x*L g x)) (fun f g k => (((I f k).add (I g k)).to ?_ rfl).2) (fun c f g => (((I f g).mul c).to ?_ rfl).2) (fun f g k => (((I f g).add (I f k)).to ?_ rfl).2) (fun c f g => (((I f g).mul c).to ?_ rfl).2),fun f g => by simp [mul_comm],fun _ _ => rfl⟩
  --> f g k : ↥DD
  --> ⊢ ∀ (x : Space), w x * (L f x * L k x) + w x * (L g x * L k x) = w x * (L (f + g) x * L k x)
  all_goals intro x; simp only [map_add,map_smul,Pi.add_apply,Pi.smul_apply,smul_eq_mul]; ring
def KK (f : Space → ℝ) := ∑ k, ∫ x, fderiv ℝ f x (ee k)^2
lemma eig {v : Space → ℝ} (hv : Loc v) (l : ℕ → ℝ) (H : ∀ k, Cod k fun f : DD => (l k+1e-6)*(∫ x, f.1 x^2)≤0.5*KK f+∫ x, v x*f.1 x^2) (Λ n) (hn : Λ≤ l n) :
    ∃ (s : Finset ℕ) (e : ℕ → DD), (∀ j ∈ s, ∀ k ∈ s, ∫ x, (e j).1 x*(e k).1 x=if j=k then 1 else 0) ∧ ∀ f : DD, Λ*(∫ x, f.1 x^2)-∑ k ∈ s, (Λ-l k)*(∫ x, (e k).1 x*f.1 x)^2≤0.5*KK f+∫ x, v x*f.1 x^2 := by
  have o : Loc fun _ : Space => 1 := .c continuous_const
  --> o : Loc fun x => 1
  obtain ⟨B,Bs,hB⟩ := mkB DD.subtype Dc Ds o
  --> B : LinearMap.BilinForm ℝ ↥DD;  Bs : ∀ (f g : ↥DD), (B f) g = (B g) f
  --> hB : ∀ (f g : ↥DD), (B f) g = ∫ (x : Space), 1 * (DD.subtype f x * DD.subtype g x)
  obtain ⟨U,Us,hU⟩ := mkB DD.subtype Dc Ds hv
  --> U : LinearMap.BilinForm ℝ ↥DD;  Us : ∀ (f g : ↥DD), (U f) g = (U g) f
  --> hU : ∀ (f g : ↥DD), (U f) g = ∫ (x : Space), v x * (DD.subtype f x * DD.subtype g x)
  choose T Ts hT using fun k => mkB (dL k) (fun f => Dc' f _) (fun f => (Ds f).fderiv_apply ℝ _) o
  --> T : Fin 3 → LinearMap.BilinForm ℝ ↥DD;  Ts : ∀ (k : Fin 3) (f g : ↥DD), ((T k) f) g = ((T k) g) f
  --> hT : ∀ (k : Fin 3) (f g : ↥DD), ((T k) f) g = ∫ (x : Space), 1 * ((dL k) f x * (dL k) g x)
  simp only [one_mul,Submodule.subtype_apply] at hB hU hT
  --> hU : ∀ (f g : ↥DD), (U f) g = ∫ (x : Space), v x * (↑f x * ↑g x)
  --> hB : ∀ (f g : ↥DD), (B f) g = ∫ (x : Space), ↑f x * ↑g x
  --> hT : ∀ (k : Fin 3) (f g : ↥DD), ((T k) f) g = ∫ (x : Space), (dL k) f x * (dL k) g x
  have Bp (f : DD) (z : f≠0) : 0< B f f := by
    obtain ⟨x,hx⟩ := Function.ne_iff.1 (show f.1≠0 by simpa using z)
    --> x : Space;  hx : ↑f x ≠ 0 x
    rw [hB]; /-> ⊢ 0 < ∫ (x : Space), ↑f x * ↑f x -/ exact ((Dc f).mul (Dc f)).integral_pos_of_hasCompactSupport_nonneg_nonzero (x:=x) (Ds f).mul_left (fun _ => mul_self_nonneg _) (mul_ne_zero hx hx)
  let q := (0.5:ℝ)•∑ k, T k+U
  have Q (f) : q f f=0.5*KK f+∫ x, v x*f.1 x^2 := by simp [q,hT,hU,KK,sq,dL]
  obtain ⟨s,e,-,a,b⟩ := minmax B Bs Bp (fun k => min (l k) Λ) Λ (by simp) n 0 ⊤ q 1e-6 (by norm_num) (by simpa) (fun f g => by simp [q,Ts _ f g,Us f g]) (by
    --> ⊢ ∀ (k : ℕ), ∀ S ≤ ⊤, k < Module.finrank ℝ ↥S → ∃ f ∈ S, f ≠ 0 ∧ (min (l (0 + k)) Λ + 1e-6) * (B f) f ≤ (q f) f
    intro k S _ hk
    --> k : ℕ;  S : Submodule ℝ ↥DD;  a✝ : S ≤ ⊤;  hk : k < Module.finrank ℝ ↥S
    obtain ⟨T,t,u,v⟩ := H k S (FiniteDimensional.of_finrank_pos (K:=ℝ) (V:=S) (Nat.zero_lt_of_lt hk))
    --> hv : Loc v✝;  H : ∀ (k : ℕ), Cod k fun f => … ≤ 0.5 * KK ↑f + ∫ (x : Space), v✝ x * ↑f x ^ 2
    --> hU : ∀ (f g : ↥DD), (U f) g = ∫ (x : Space), v✝ x * (↑f x * ↑g x)
    --> Ts : ∀ (k : Fin 3) (f g : ↥DD), ((T✝ k) f) g = ((T✝ k) g) f
    --> hT : ∀ (k : Fin 3) (f g : ↥DD), ((T✝ k) f) g = ∫ (x : Space), (dL k) f x * (dL k) g x
    --> Q : ∀ (f : ↥DD), (q f) f = 0.5 * KK ↑f + ∫ (x : Space), v✝ x * ↑f x ^ 2;  T : Submodule ℝ ↥DD
    --> t : T ≤ S;  u : Module.finrank ℝ ↥S ≤ Module.finrank ℝ ↥T + k
    --> v : ∀ f ∈ T, (fun f => (l k + 1e-6) * ∫ (x : Space), ↑f x ^ 2 ≤ 0.5 * KK ↑f + ∫ (x : Space), v✝ x * ↑f x ^ 2) f
    obtain ⟨f,a,b⟩ := T.ne_bot_iff.1 (by rintro rfl; rw [finrank_bot] at u; /-> T : Fin 3 → LinearMap.BilinForm ℝ ↥DD;  Ts : ∀ (k : Fin 3) (f g : ↥DD), ((T k) f) g = ((T k) g) f;  hT : ∀ (k : Fin 3) (f g : ↥DD), ((T k) f) g = ∫ (x : Space), (dL k) f x * (dL k) g x;  t : ⊥ ≤ S;  u : Module.finrank ℝ ↥S ≤ 0 + k;  v : ∀ f ∈ ⊥, (fun f => (l k + 1e-6) * ∫ (x : Space), ↑f x ^ 2 ≤ 0.5 * KK ↑f + ∫ (x : Space), v✝ x * ↑f x ^ 2) f  ⊢ False -/ omega)
    --> f : ↥DD;  a : f ∈ T;  b : f ≠ 0
    refine ⟨f,t a,b,?_⟩
    --> ⊢ (min (l (0 + k)) Λ + 1e-6) * (B f) f ≤ (q f) f
    rw [Q,hB,zero_add]; refine le_trans ?_ (v f a); simp only [← sq]; gcongr; /-> ⊢ min (l k) Λ ≤ l k -/ simp)
  --> s : Finset ℕ;  e : ℕ → ↥DD;  a : ∀ j ∈ s, ∀ k ∈ s, (B (e j)) (e k) = if j = k then 1 else 0
  --> b : ∀ f ∈ ⊤, Λ * (B f) f - ∑ k ∈ s, (Λ - min (l k) Λ) * (B (e k)) f ^ 2 ≤ (q f) f
  refine ⟨s.filter (l ·≤Λ),e,fun j hj k hk => by rw [← hB]; exact a j (mem_filter.1 hj).1 k (mem_filter.1 hk).1,fun f => ?_⟩
  --> f : ↥DD  ⊢ (Λ * ∫ (x : Space), ↑f x ^ 2) - ∑ k ∈ s with l k ≤ Λ, … ≤ …
  rw [← Q]; refine le_trans (le_of_eq ?_) (b f trivial)
  --> ⊢ … = Λ * (B f) f - ∑ k ∈ s, (Λ - min (l k) Λ) * (B (e k)) f ^ 2
  simp only [hB,sq,sum_filter]; congr 1; refine sum_congr rfl fun k _ => ?_
  --> k : ℕ;  x✝ : k ∈ s
  --> ⊢ (if l k ≤ Λ then (Λ - l k) * ((∫ (x : Space), ↑(e k) x * ↑f x) * ∫ (x : Space), ↑(e k) x * ↑f x) else 0) = (Λ - min (l k) Λ) * ((∫ (x : Space), ↑(e k) x * ↑f x) * ∫ (x : Space), ↑(e k) x * ↑f x)
  rw [min_def]; /-> ⊢ … = (Λ - if l k ≤ Λ then l k else Λ) * … -/ split_ifs <;> simp
def fL (n : Fin 3 → ℤ) : Space →L[ℝ] ℂ := ∑ k, (-(π/5*n k)*Complex.I : ℂ)•Complex.ofRealCLM.comp (EuclideanSpace.proj k)
def fC (g : Space → ℝ) (n) := ∫ x, Complex.exp (fL n x)*g x
lemma scl {F} [NormedAddCommGroup F] [NormedSpace ℝ F] (g : Space → F) (h : ∀ x, ¬(∀ k, |x k|≤4.9) → g x=0) : ∫ x in {x : Fin 3 → ℝ | ∀ i, x i ∈ Set.Ioc (-0.5) (-0.5+1)}, g ((10:ℝ)•WithLp.toLp 2 x)=(0.001:ℝ)•∫ x, g x := by
  rw [setIntegral_eq_integral_of_forall_compl_eq_zero,(PiLp.volume_preserving_toLp (Fin 3)).integral_comp (MeasurableEquiv.toLp 2 _).measurableEmbedding (fun x => g ((10:ℝ)•x)),Measure.integral_comp_smul]
  --> ⊢ |(10 ^ Module.finrank ℝ (WithLp 2 (Fin 3 → ℝ)))⁻¹| • ∫ (x : WithLp 2 (Fin 3 → ℝ)), g x ∂volume = 1e-3 • ∫ (x : Space), g x
  · norm_num
  --> ⊢ ∀ x ∉ {x | ∀ (i : Fin 3), x i ∈ Set.Ioc (-0.5) (-0.5 + 1)}, g (10 • WithLp.toLp 2 x) = 0
  refine fun x n => h _ fun a => n fun k => ?_
  --> x : Fin 3 → ℝ;  n : x ∉ {x | ∀ (i : Fin 3), x i ∈ Set.Ioc (-0.5) (-0.5 + 1)}
  --> a : ∀ (k : Fin 3), |(10 • WithLp.toLp 2 x).ofLp k| ≤ 4.9;  k : Fin 3
  --> ⊢ x k ∈ Set.Ioc (-0.5) (-0.5 + 1)
  have := abs_le.1 (show |10*x k|≤4.9 from a k)
  --> this : -4.9 ≤ 10 * x k ∧ 10 * x k ≤ 4.9
  constructor <;> linarith
lemma pars3 {g : Space → ℝ} (c : Continuous g) (s : HasCompactSupport g) (h : ∀ x, ¬(∀ k, |x k|≤4.9) → g x=0) : HasSum (fun n => ‖fC g n‖^2) (1000*∫ x, g x^2) := by
  let F : UnitAddTorus (Fin 3) → ℂ := fun t => g ((10:ℝ)•WithLp.toLp 2 fun k => (AddCircle.measurableEquivIoc 1 (-0.5) (t k)).1)
  obtain ⟨C,hC⟩ := c.bounded_above_of_compact_support s
  --> C : ℝ;  hC : ∀ (x : Space), ‖g x‖ ≤ C
  have m : MemLp F 2 (Measure.pi fun _ => AddCircle.haarAddCircle) := .of_bound (Measurable.aestronglyMeasurable (by simp only [F]; fun_prop)) C (.of_forall fun t => by simp only [F,Complex.norm_real]; /-> t : UnitAddTorus (Fin 3)  ⊢ ‖g (10 • WithLp.toLp 2 fun k => ↑((AddCircle.measurableEquivIoc 1 (-0.5)) (t k)))‖ ≤ C -/ exact hC _)
  --> m : MemLp F 2 (Measure.pi fun x => AddCircle.haarAddCircle)
  have e (x : Fin 3 → ℝ) (h : ∀ i, x i ∈ Set.Ioc (-0.5) (-0.5+1)) : F (fun i => x i)=g ((10:ℝ)•WithLp.toLp 2 x) := by
    simp only [F]; congr 4; ext k; /-> k : Fin 3  ⊢ ↑((AddCircle.measurableEquivIoc 1 (-0.5)) ↑(x k)) = x k -/ exact congrArg Subtype.val (AddCircle.equivIoc_coe_eq (h k))
  have M : MeasurableSet {x : Fin 3 → ℝ | ∀ i, x i ∈ Set.Ioc (-0.5) (-0.5+1)} := by measurability
  have A (n) : UnitAddTorus.mFourierCoeff (m.toLp F) n=(0.001:ℝ)•fC g n := by
    trans UnitAddTorus.mFourierCoeff F n
    --> ⊢ UnitAddTorus.mFourierCoeff (↑↑(MemLp.toLp F m)) n = UnitAddTorus.mFourierCoeff F n
    · exact integral_congr_ae (m.coeFn_toLp.mono fun x h => by simp only [h])
    --> ⊢ UnitAddTorus.mFourierCoeff F n = 1e-3 • fC g n
    rw [UnitAddTorus.mFourierCoeff_eq_integral _ _ fun _ => -0.5,fC,← scl _ fun x n => by simp [h x n]]
    --> ⊢ (∫ (x : Fin 3 → ℝ) in {x | ∀ (i : Fin 3), x i ∈ Set.Ioc (-0.5) (-0.5 + 1)}, ((UnitAddTorus.mFourier (-n)) fun i => ↑(x i)) • F fun i => ↑(x i)) = ∫ (x : Fin 3 → ℝ) in {x | ∀ (i : Fin 3), x i ∈ Set.Ioc (-0.5) (-0.5 + 1)}, Complex.exp ((fL n) (10 • WithLp.toLp 2 x)) * ↑(g (10 • WithLp.toLp 2 x))
    refine setIntegral_congr_fun M fun x hx => ?_
    --> x : Fin 3 → ℝ;  hx : x ∈ {x | ∀ (i : Fin 3), x i ∈ Set.Ioc (-0.5) (-0.5 + 1)}
    --> ⊢ (… • F fun i => ↑(x i)) = …
    simp only [e x hx,smul_eq_mul,UnitAddTorus.mFourier,ContinuousMap.coe_mk,fourier_coe_apply,← Complex.exp_sum]; congr 2
    --> ⊢ ∑ x_1, 2 * ↑π * Complex.I * ↑((-n) x_1) * ↑(x x_1) / ↑1 = (fL n) (10 • WithLp.toLp 2 x)
    simp [fL,Fin.sum_univ_three]; /-> ⊢ -(2 * ↑π * Complex.I * ↑(n 2) * ↑(x 2)) + (-(2 * ↑π * Complex.I * ↑(n 1) * ↑(x 1)) + -(2 * ↑π * Complex.I * ↑(n 0) * ↑(x 0))) = -(10 * (↑π / 5 * ↑(n 0) * Complex.I * ↑(x 0))) + -(10 * (↑π / 5 * ↑(n 1) * Complex.I * ↑(x 1))) + -(10 * (↑π / 5 * ↑(n 2) * Complex.I * ↑(x 2))) -/ ring
  have B := UnitAddTorus.integral_preimage (fun t => ‖F t‖^2) fun _ => -0.5
  --> B : ∫ (x : UnitAddTorus (Fin 3)), ‖F x‖ ^ 2 = ∫ (x : Fin 3 → ℝ) in {x | ∀ (i : Fin 3), x i ∈ Set.Ioc (-0.5) (-0.5 + 1)}, ‖F fun i => ↑(x i)‖ ^ 2
  rw [setIntegral_congr_fun M (g:=fun x => g ((10:ℝ)•WithLp.toLp 2 x)^2) (fun x hx => by simp [e x hx]),scl (fun x => g x^2) fun x n => by simp [h x n]] at B
  --> B : ∫ (x : UnitAddTorus (Fin 3)), ‖F x‖ ^ 2 = 1e-3 • ∫ (x : Space), g x ^ 2
  have B' := (integral_congr_ae (m.coeFn_toLp.fun_comp fun z => ‖z‖^2)).trans B
  --> B' : (∫ (a : UnitAddTorus (Fin 3)), ((fun z => ‖z‖ ^ 2) ∘ ↑↑(MemLp.toLp F m)) a ∂Measure.pi fun x => AddCircle.haarAddCircle) = 1e-3 • ∫ (x : Space), g x ^ 2
  have P : HasSum (fun n => ‖UnitAddTorus.mFourierCoeff (m.toLp F) n‖^2) ((0.001:ℝ)•∫ x, g x^2) := by rw [← B']; /-> ⊢ HasSum … (∫ (a : UnitAddTorus (Fin 3)), ((fun z => ‖z‖ ^ 2) ∘ ↑↑(MemLp.toLp F m)) a ∂Measure.pi fun x => AddCircle.haarAddCircle) -/ exact UnitAddTorus.hasSum_sq_mFourierCoeff (m.toLp F)
  have Q := P.mul_left 1000000
  --> Q : HasSum (fun i => 1000000 * ‖UnitAddTorus.mFourierCoeff (↑↑(MemLp.toLp F m)) i‖ ^ 2) (1000000 * 1e-3 • ∫ (x : Space), g x ^ 2)
  simp only [A,norm_smul,mul_pow,smul_eq_mul,← mul_assoc] at Q; norm_num at Q; /-> Q : HasSum (fun i => ‖fC g i‖ ^ 2) (1000 * ∫ (x : Space), g x ^ 2) -/ exact Q
lemma poinc (j : ℕ) : Cod ((2*j-1)^3) fun f : DD => 0.394*(j:ℝ)^2*(∫ x, f.1 x^2)≤ KK f := by
  have I {g : Space → ℝ} (c : Continuous g) (s : HasCompactSupport g) (n) : Integrable fun x => Complex.exp (fL n x)*g x := Continuous.integrable_of_hasCompactSupport (by fun_prop) (s.comp_left Complex.ofReal_zero).mul_left
  refine (Cod.all (Fintype.piFinset fun _ : Fin 3 => Ioo (-(j:ℤ)) j) fun n _ => Cod.lin (fun f : DD => (fC f n).re+(fC f n).im) (fun f g => ?_) (fun c f => ?_)).mono ?_ fun f H => ?_
  --> n : Fin 3 → ℤ;  x✝ : n ∈ Fintype.piFinset fun x => Ioo (-↑j) ↑j;  f g : ↥DD
  --> ⊢ (fC (↑(f + g)) n).re + (fC (↑(f + g)) n).im = (fC (↑f) n).re + (fC (↑f) n).im + ((fC (↑g) n).re + (fC (↑g) n).im)
  · simp [fC,mul_add,integral_add (I (Dc f) (Ds f) n) (I (Dc g) (Ds g) n)]; ring
  --> n : Fin 3 → ℤ;  x✝ : n ∈ Fintype.piFinset fun x => Ioo (-↑j) ↑j;  c : ℝ;  f : ↥DD
  --> ⊢ (fC (↑(c • f)) n).re + (fC (↑(c • f)) n).im = c * ((fC (↑f) n).re + (fC (↑f) n).im)
  · simp [fC,mul_left_comm _ (c:ℂ),integral_const_mul]; /-> ⊢ c * (∫ (a : Space), Complex.exp ((fL n) a) * ↑(↑f a)).re + c * (∫ (a : Space), Complex.exp ((fL n) a) * ↑(↑f a)).im = c * ((∫ (x : Space), Complex.exp ((fL n) x) * ↑(↑f x)).re + (∫ (x : Space), Complex.exp ((fL n) x) * ↑(↑f x)).im) -/ ring
  --> ⊢ ∑ i ∈ Fintype.piFinset fun x => Ioo (-↑j) ↑j, 1 ≤ (2 * j - 1) ^ 3
  · simp; gcongr; /-> ⊢ (↑j + ↑j).toNat ≤ 2 * j -/ omega
  --> f : ↥DD;  H : ∀ i ∈ Fintype.piFinset fun x => Ioo (-↑j) ↑j, (fC (↑f) i).re + (fC (↑f) i).im = 0
  --> ⊢ 0.394 * ↑j ^ 2 * ∫ (x : Space), ↑f x ^ 2 ≤ KK ↑f
  have T : tsupport f.1 ⊆ {x | ∀ k, |x k|≤4.9} := closure_minimal (fun x h k => by
    --> x : Space;  h : x ∈ Function.support ↑f;  k : Fin 3  ⊢ |x.ofLp k| ≤ 4.9
    obtain ⟨a,b,c⟩ : x ∈ region := by_contra fun n => h (f.2.2 x n)
    fin_cases k <;> simp <;> linarith) (by rw [Set.setOf_forall]; /-> ⊢ IsClosed (⋂ i, {x | |x.ofLp i| ≤ 4.9}) -/ exact isClosed_iInter fun k => isClosed_le (by fun_prop) continuous_const)
  have A := pars3 (Dc f) (Ds f) fun x n => image_eq_zero_of_notMem_tsupport fun h => n (T h)
  --> A : HasSum (fun n => ‖fC (↑f) n‖ ^ 2) (1000 * ∫ (x : Space), ↑f x ^ 2)
  have B (k) := pars3 (Dc' f (ee k)) ((Ds f).fderiv_apply ℝ _) fun x n => by rw [fderiv_of_notMem_tsupport ℝ fun h => n (T h)]; /-> k : Fin 3;  x : Space;  n : ¬∀ (k : Fin 3), |x.ofLp k| ≤ 4.9  ⊢ 0 (ee k) = 0 -/ rfl
  --> B : ∀ (k : Fin 3), HasSum (fun n => ‖fC (fun x => (fderiv ℝ (↑f) x) (ee k)) n‖ ^ 2) (1000 * ∫ (x : Space), (fderiv ℝ (↑f) x) (ee k) ^ 2)
  have D (k n) : fC (fun x => fderiv ℝ f.1 x (ee k)) n= -(fL n (ee k)*fC f n) := by
    have a (x) := (fL n).hasFDerivAt.cexp (x:=x)
    --> a : ∀ (x : Space), HasFDerivAt (fun x => Complex.exp ((fL n) x)) (Complex.exp ((fL n) x) • fL n) x
    have b (x) : HasFDerivAt (fun x => (f.1 x:ℂ)) _ x := Complex.ofRealCLM.hasFDerivAt.comp x (Dd f x).hasFDerivAt
    --> b : ∀ (x : Space), HasFDerivAt (fun x => ↑(↑f x)) (Complex.ofRealCLM ∘SL fderiv ℝ (↑f) x) x
    have a' (x) : fderiv ℝ (fun x => Complex.exp (fL n x)) x (ee k)=fL n (ee k)*Complex.exp (fL n x) := by rw [(a x).fderiv]; /-> ⊢ (Complex.exp ((fL n) x) • fL n) (ee k) = (fL n) (ee k) * Complex.exp ((fL n) x) -/ exact mul_comm _ _
    have b' (x) : fderiv ℝ (fun x => (f.1 x:ℂ)) x (ee k)=fderiv ℝ f.1 x (ee k) := by rw [(b x).fderiv]; /-> ⊢ (Complex.ofRealCLM ∘SL fderiv ℝ (↑f) x) (ee k) = ↑((fderiv ℝ (↑f) x) (ee k)) -/ rfl
    have := integral_mul_fderiv_eq_neg_fderiv_mul_of_integrable (μ:=volume) (f:=fun x => Complex.exp (fL n x)) (g:=fun x => (f.1 x:ℂ)) (v:=ee k)
    simp only [a',b',mul_assoc,integral_const_mul] at this
    exact this ((I (Dc f) (Ds f) n).const_mul _) (I (Dc' f _) ((Ds f).fderiv_apply ℝ _) n) (I (Dc f) (Ds f) n) (fun x _ => (a x).differentiableAt) (fun x _ => (b x).differentiableAt)
  have := hasSum_le (fun n => ?_) (A.mul_left (0.394*(j:ℝ)^2)) (hasSum_sum (s:=univ) fun k _ => B k)
  --> this : 0.394 * ↑j ^ 2 * (1000 * ∫ (x : Space), ↑f x ^ 2) ≤ ∑ i, 1000 * ∫ (x : Space), (fderiv ℝ (↑f) x) (ee i) ^ 2
  · rw [← mul_sum] at this; unfold KK; /-> this : 0.394 * ↑j ^ 2 * (1000 * ∫ (x : Space), ↑f x ^ 2) ≤ 1000 * ∑ i, ∫ (x : Space), (fderiv ℝ (↑f) x) (ee i) ^ 2  ⊢ 0.394 * ↑j ^ 2 * ∫ (x : Space), ↑f x ^ 2 ≤ ∑ k, ∫ (x : Space), (fderiv ℝ (↑f) x) (ee k) ^ 2 -/ linarith
  --> n : Fin 3 → ℤ
  --> ⊢ 0.394 * ↑j ^ 2 * ‖fC (↑f) n‖ ^ 2 ≤ ∑ i, ‖fC (fun x => (fderiv ℝ (↑f) x) (ee i)) n‖ ^ 2
  simp only [Fintype.mem_piFinset,mem_Ioo,← abs_lt] at H
  --> H : ∀ (i : Fin 3 → ℤ), (∀ (a : Fin 3), |i a| < ↑j) → (fC (↑f) i).re + (fC (↑f) i).im = 0
  by_cases h : ∀ k, |n k|< j
  --> h : ∀ (k : Fin 3), |n k| < ↑j
  · have a := H n h
    --> a : (fC (↑f) n).re + (fC (↑f) n).im = 0
    have b := H (-n) (by simpa)
    --> b : (fC (↑f) (-n)).re + (fC (↑f) (-n)).im = 0
    have : fC f (-n)=starRingEnd ℂ (fC f n) := by
      rw [fC,fC,← integral_conj]; /-> ⊢ ∫ (x : Space), Complex.exp ((fL (-n)) x) * ↑(↑f x) = ∫ (x : Space), (starRingEnd ℂ) (Complex.exp ((fL n) x) * ↑(↑f x)) -/ simp [← Complex.exp_conj,fL,map_ofNat]
    rw [this,Complex.conj_re,Complex.conj_im] at b
    --> b : (fC (↑f) n).re + -(fC (↑f) n).im = 0
    rw [show fC f n=0 from Complex.ext (by simp; linarith) (by simp; linarith)]; simp; /-> ⊢ 0 ≤ ∑ i, ‖fC (fun x => (fderiv ℝ (↑f) x) (ee i)) n‖ ^ 2 -/ positivity
  --> h : ¬∀ (k : Fin 3), |n k| < ↑j
  push Not at h; obtain ⟨k,h⟩ := h
  --> k : Fin 3;  h : ↑j ≤ |n k|
  refine le_trans ?_ (single_le_sum (fun _ _ => sq_nonneg _) (mem_univ k))
  --> ⊢ 0.394 * ↑j ^ 2 * ‖fC (↑f) n‖ ^ 2 ≤ ‖fC (fun x => (fderiv ℝ (↑f) x) (ee k)) n‖ ^ 2
  have e : fL n (ee k)= -(π/5*n k)*Complex.I := by fin_cases k <;> simp [fL,ee,Fin.sum_univ_three]
  have e : ‖fL n (ee k)‖=π/5*|(n k:ℝ)| := by simp [e,abs_of_pos pi_pos]
  rw [D,norm_neg,norm_mul,e,mul_pow,mul_pow]; gcongr
  --> ⊢ 0.394 ≤ (π / 5) ^ 2
  · nlinarith [pi_gt_d2]
  --> ⊢ ↑j ≤ |↑(n k)|
  · exact_mod_cast h

abbrev LL := Lp ℝ 2 (volume : Measure Space)
@[fun_prop] lemma insc {n} (i : Fin (n+1)) : Continuous fun p : Space × Cf n => ins i p.1 p.2 := by unfold ins; fun_prop
lemma sqI {X} [TopologicalSpace X] [MeasureSpace X] [OpensMeasurableSpace X] [IsFiniteMeasureOnCompacts (volume : Measure X)] {f : X → ℝ} (c : Continuous f) (s : HasCompactSupport f) : Integrable fun x => f x^2 := by simpa using (Loc.c (continuous_const (y:=1))).sq c s
lemma HI.sl {n} {f : Cf (n+1) → ℝ} {a} (h : HI f a) (i) : HI (fun y => ∫ z, f (ins i z y)) a :=
  have k := (HI_ins i f a).1 h
  ⟨k.1.integral_prod_right,(integral_prod_symm _ k.1).symm.trans k.2⟩
lemma innL {X} [MeasureSpace X] {f g : X → ℝ} (a : MemLp f 2) (b : MemLp g 2) : inner ℝ (a.toLp f) (b.toLp g)=∫ x, f x*g x := …  -- left out, as it's much like another proof
lemma innM (f : LL) {g : Space → ℝ} (b : MemLp g 2) : inner ℝ f (b.toLp g)=∫ x, f x*g x := by simpa using innL (Lp.memLp f) b
def ct {n} (f : Cf (n+1) → ℝ) (i) (e : LL) (y : Cf n) := ∫ z, e z*f (ins i z y)
def cof {n} (f : Cf n → ℝ) (e : Fin n → LL) := ∫ x, (∏ k, e k (x k))*f x
lemma prL {n} (e : Fin n → LL) : MemLp (fun x : Cf n => ∏ k, e k (x k)) 2 := by
  refine (memLp_two_iff_integrable_sq (Finset.measurable_prod _ fun k _ => (Lp.stronglyMeasurable (e k)).measurable.comp (measurable_pi_apply k)).aestronglyMeasurable).2 ?_
  --> ⊢ Integrable (fun x => (∏ i, (↑↑(e i) ∘ fun f => f i) x) ^ 2) volume
  simp only [← prod_pow]; /-> ⊢ Integrable (fun x => ∏ x_1, (↑↑(e x_1) ∘ fun f => f x_1) x ^ 2) volume -/ exact Integrable.fintype_prod fun k => (Lp.memLp (e k)).integrable_sq
section
variable {n : ℕ} {f : Cf (n+1) → ℝ} (c : Continuous f) (s : HasCompactSupport f) (i : Fin (n+1))
include s
lemma sls (y) : HasCompactSupport fun z => f (ins i z y) := .intro (IsCompact.image s (continuous_apply i)) fun z h => by_contra fun k => h ⟨_,subset_tsupport f k,by simp [ins]⟩
lemma cts (e) : HasCompactSupport (ct f i e) := .intro (IsCompact.image s (f:=fun x k => x (i.succAbove k)) (by fun_prop)) fun y h => by
  --> ⊢ ct f i e y = 0
  have (z : Space) : f (ins i z y)=0 := by_contra fun k => h ⟨_,subset_tsupport f k,by simp [ins]⟩
  simp [ct,this]
include c
lemma slL (y) : MemLp (fun z => f (ins i z y)) 2 := Continuous.memLp_of_hasCompactSupport (by fun_prop) (sls s i y)
lemma ctc (e) : Continuous (ct f i e) := by
  rw [← continuousOn_univ]
  --> ⊢ ContinuousOn (ct f i e) Set.univ
  exact continuousOn_integral_bilinear_of_locally_integrable_of_compact_support (ContinuousLinearMap.mul ℝ ℝ) (f:=fun y z => f (ins i z y)) (IsCompact.image s (continuous_apply i)) (Continuous.continuousOn (by unfold Function.uncurry; fun_prop)) (fun y z _ h => by_contra fun k => h ⟨_,subset_tsupport f k,by simp [ins]⟩) (((Lp.memLp e).locallyIntegrable (by norm_num)).integrableOn_isCompact (IsCompact.image s (continuous_apply i)))
lemma ctk (e) : cof f e=cof (ct f i (e i)) fun k => e (i.succAbove k) := by
  refine (((HI.of ((prL e).integrable_mul (c.memLp_of_hasCompactSupport (p:=2) s))).sl i).to (fun y => ?_) rfl).2.symm
  --> y : Cf n
  --> ⊢ ∫ (z : Space), ((fun x => ∏ k, ↑↑(e k) (x k)) * f) (ins i z y) = (∏ k, ↑↑((fun k => e (i.succAbove k)) k) (y k)) * ct f i (e i) y
  rw [ct,← integral_const_mul]; congr 1; ext z; simp [Fin.prod_univ_succAbove _ i,ins]; /-> z : Space  ⊢ (↑↑(e i) z * ∏ x, ↑↑(e (i.succAbove x)) (y x)) * f (i.insertNth z y) = (∏ x, ↑↑(e (i.succAbove x)) (y x)) * (↑↑(e i) z * f (i.insertNth z y)) -/ ring
end
lemma par1 {ι} (b : HilbertBasis ι ℝ LL) {g : Space → ℝ} (m : MemLp g 2) : HasSum (fun k => (∫ x, b k x*g x)^2) (∫ x, g x^2) := by
  have := b.hasSum_inner_mul_inner (m.toLp g) (m.toLp g)
  --> this : HasSum (fun i => inner ℝ (MemLp.toLp g m) (b i) * inner ℝ (b i) (MemLp.toLp g m)) (inner ℝ (MemLp.toLp g m) (MemLp.toLp g m))
  rw [innL] at this; /-> this : HasSum (fun i => inner ℝ (MemLp.toLp g m) (b i) * inner ℝ (b i) (MemLp.toLp g m)) (∫ (x : Space), g x * g x) -/ simpa only [real_inner_comm (b _) (m.toLp g),innM,sq] using this
lemma parN {ι} [Countable ι] (b : HilbertBasis ι ℝ LL) (n) : ∀ f : Cf n → ℝ, Continuous f → HasCompactSupport f → HasSum (fun I : Fin n → ι => cof f (fun k => b (I k))^2) (∫ x, f x^2) := by
  induction n with
  --> ⊢ ∀ (f : Cf 0 → ℝ), Continuous f → HasCompactSupport f → HasSum … (∫ (x : Cf 0), f x ^ 2)
  | zero => intro f _ _; /-> f : Cf 0 → ℝ;  a✝¹ : Continuous f;  a✝ : HasCompactSupport f -/ simpa [cof,integral_unique,Measure.real,volume_pi] using hasSum_fintype (fun I : Fin 0 → ι => cof f (fun k => b (I k))^2)
  | succ n ih =>
    --> ih : ∀ (f : Cf n → ℝ), Continuous f → HasCompactSupport f → HasSum (fun I => (cof f fun k => b (I k)) ^ 2) (∫ (x : Cf n), f x ^ 2)
    --> ⊢ ∀ (f : Cf (n + 1) → ℝ), Continuous f → HasCompactSupport f → HasSum … (∫ (x : Cf (n + 1)), f x ^ 2)
    intro f c s
    --> f : Cf (n + 1) → ℝ;  c : Continuous f;  s : HasCompactSupport f
    have P (y) : HasSum (fun k => ct f 0 (b k) y^2) _ := par1 b (slL c s 0 y)
    --> P : ∀ (y : Cf n), HasSum (fun k => ct f 0 (b k) y ^ 2) (∫ (x : Space), f (ins 0 x y) ^ 2)
    have N := (HI.of (sqI c s)).sl 0
    --> N : HI (fun y => ∫ (z : Space), f (ins 0 z y) ^ 2) (∫ (x : Cf (n + 1)), f x ^ 2)
    have A := hasSum_integral_of_dominated_convergence (μ:=volume) (F:=fun k y => ct f 0 (b k) y^2) (fun k y => ct f 0 (b k) y^2) (fun k => ((ctc c s 0 _).pow 2).aestronglyMeasurable) (by simp) (.of_forall fun y => (P y).summable) (by simpa only [(P _).tsum_eq] using N.1) (.of_forall P)
    --> A : HasSum (fun n_1 => ∫ (a : Cf n), ct f 0 (b n_1) a ^ 2) (∫ (a : Cf n) (x : Space), f (ins 0 x a) ^ 2)
    rw [N.2] at A
    --> A : HasSum (fun n_1 => ∫ (a : Cf n), ct f 0 (b n_1) a ^ 2) (∫ (x : Cf (n + 1)), f x ^ 2)
    have B (k) := ih _ (ctc c s 0 (b k)) (cts s 0 _)
    --> B : ∀ (k : ι), HasSum (fun I => (cof (ct f 0 (b k)) fun k => b (I k)) ^ 2) (∫ (x : Cf n), ct f 0 (b k) x ^ 2)
    have S : Summable fun p : ι × (Fin n → ι) => cof (ct f 0 (b p.1)) (fun k => b (p.2 k))^2 := (summable_prod_of_nonneg fun _ => sq_nonneg _).2 ⟨fun k => (B k).summable,by simpa only [(B _).tsum_eq] using A.summable⟩
    rw [A.unique (S.hasSum.prod_fiberwise B)]; simp only [ctk c s 0]
    --> ⊢ HasSum (fun I => (cof (ct f 0 (b (I 0))) fun k => b (I (Fin.succAbove 0 k))) ^ 2) (∑' (b_1 : ι × (Fin n → ι)), (cof (ct f 0 (b b_1.1)) fun k => b (b_1.2 k)) ^ 2)
    exact (Fin.insertNthEquiv (fun _ => ι) 0).symm.hasSum_iff.2 S.hasSum
lemma parK {ι} [Countable ι] [DecidableEq ι] (b : HilbertBasis ι ℝ LL) {n} {f : Cf (n+1) → ℝ} (c : Continuous f) (s : HasCompactSupport f) (i k) : HasSum (fun I : Fin (n+1) → ι => (if I i=k then 1 else 0)*cof f (fun k => b (I k))^2) (∫ y, ct f i (b k) y^2) := by
  rw [← (Fin.insertNth_right_injective (α:=fun _ => ι) (p:=i) k).hasSum_iff]
  --> ⊢ HasSum (… ∘ i.insertNth k) (∫ (y : Cf n), ct f i (b k) y ^ 2)
  · simpa [Function.comp_def,ctk c s i] using parN b n _ (ctc c s i (b k)) (cts s i _)
  --> ⊢ ∀ x ∉ Set.range (i.insertNth k), (if x i = k then 1 else 0) * (cof f fun k => b (x k)) ^ 2 = 0
  intro I h; rw [if_neg,zero_mul]; rintro rfl; /-> I : Fin (n + 1) → ι;  h : I ∉ Set.range (i.insertNth (I i))  ⊢ False -/ exact h ⟨_,Fin.insertNth_self_removeNth i I⟩
lemma cofs {u} {f : Cf 41 → ℝ} (h : Pauli u f) (e : Fin 41 → LL) (i j) (n : i≠j) (p : i.val< u ↔ j.val< u) : cof f (fun k => e (Equiv.swap i j k))= -cof f e := by
  unfold cof
  --> ⊢ ∫ (x : Cf 41), (∏ k, ↑↑((fun k => e ((Equiv.swap i j) k)) k) (x k)) * f x = -∫ (x : Cf 41), (∏ k, ↑↑(e k) (x k)) * f x
  rw [← (volume_measurePreserving_piCongrLeft (fun _ => Space) (Equiv.swap i j)).symm.integral_comp',← integral_neg]; congr 1; ext x
  --> x : Fin 41 → Space
  --> ⊢ (∏ k, … ((MeasurableEquiv.piCongrLeft (fun x => Space) (Equiv.swap i j)).symm x k)) * f ((MeasurableEquiv.piCongrLeft (fun x => Space) (Equiv.swap i j)).symm x) = -((∏ k, ↑↑(e k) (x k)) * f x)
  change (∏ k, e (Equiv.swap i j k) (x (Equiv.swap i j k)))*f (x ∘ Equiv.swap i j)=_
  --> ⊢ (∏ k, ↑↑(e ((Equiv.swap i j) k)) (x ((Equiv.swap i j) k))) * f (x ∘ ⇑(Equiv.swap i j)) = -((∏ k, ↑↑(e k) (x k)) * f x)
  rw [h i j n p,Equiv.prod_comp (Equiv.swap i j) fun k => e k (x k),mul_neg]
section
variable {ι : Type} [DecidableEq ι] [Fintype ι] (e : ι → LL) (u : ℕ)
def tag (I : Fin 41 → ι) (i : Fin 41) := (decide (i.val< u),I i)
lemma same (J : Fin 41 → ι) (hJ : (tag u J).Injective) (s : Finset (Fin 41)) : ∀ I : Fin 41 → ι, (∀ i, ∃ j, tag u I j=tag u J i) → (∀ i ∉ s, I i=J i) → ∃ z : ℝ, z^2=1 ∧ ∀ f, Pauli u f → cof f (fun k => e (I k))=z*cof f (fun k => e (J k)) := by
  induction s using Finset.induction with
  --> ⊢ ∀ (I : Fin 41 → ι), … → (∀ i ∉ ∅, I i = J i) → …
  | empty => intro I _ h; /-> I : Fin 41 → ι;  a✝ : ∀ (i : Fin 41), ∃ j, tag u I j = tag u J i;  h : ∀ i ∉ ∅, I i = J i -/ exact ⟨1,by simp,by simp [h]⟩
  | insert i s n ih =>
    --> i : Fin 41;  n : i ∉ s
    --> ih : ∀ (I : Fin 41 → ι), (∀ (i : Fin 41), ∃ j, tag u I j = tag u J i) → (∀ i ∉ s, I i = J i) → ∃ z, z ^ 2 = 1 ∧ ∀ (f : (Fin 41 → Space) → ℝ), Pauli u f → (cof f fun k => e (I k)) = z * cof f fun k => e (J k)
    --> ⊢ ∀ (I : Fin 41 → ι), … → (∀ i_1 ∉ insert i s, I i_1 = J i_1) → …
    intro I a b
    --> I : Fin 41 → ι;  a : ∀ (i : Fin 41), ∃ j, tag u I j = tag u J i
    --> b : ∀ i_1 ∉ insert i s, I i_1 = J i_1
    by_cases q : I i=J i
    --> q : I i = J i
    · exact ih I a (by grind)
    --> q : ¬I i = J i
    obtain ⟨j,hj⟩ := a i
    --> j : Fin 41;  hj : tag u I j = tag u J i
    have t : (j.val< u ↔ i.val< u) ∧ I j=J i := by simpa [tag] using hj
    have ij : i≠j := by grind
    have js : I j≠J j := fun z => ij (hJ (by rw [← hj,tag,tag,z]))
    obtain ⟨z,z1,z2⟩ := ih (fun k => I (Equiv.swap i j k)) (fun k => by
      --> k : Fin 41  ⊢ ∃ j_1, tag u (fun k => I ((Equiv.swap i j) k)) j_1 = tag u J k
      obtain ⟨m,hm⟩ := a k
      --> m : Fin 41;  hm : tag u I m = tag u J k
      refine ⟨Equiv.swap i j m,?_⟩
      --> ⊢ tag u (fun k => I ((Equiv.swap i j) k)) ((Equiv.swap i j) m) = tag u J k
      rw [← hm]; simp [tag]; grind) (by intro k hk; have := b k; /-> k : Fin 41;  hk : k ∉ s;  this : k ∉ insert i s → I k = J k  ⊢ I ((Equiv.swap i j) k) = J k -/ grind)
    --> z : ℝ;  z1 : z ^ 2 = 1
    --> z2 : ∀ (f : (Fin 41 → Space) → ℝ), Pauli u f → (cof f fun k => e (I ((Equiv.swap i j) k))) = z * cof f fun k => e (J k)
    refine ⟨-z,by simpa using z1,fun f h => ?_⟩
    --> f : (Fin 41 → Space) → ℝ;  h : Pauli u f  ⊢ (cof f fun k => e (I k)) = -z * cof f fun k => e (J k)
    linarith [z2 f h,cofs h (fun k => e (I k)) i j ij t.1.symm]
lemma fermi (hu : u<42) (o : Orthonormal ℝ e) {m} (f : Fin m → Cf 41 → ℝ) (p : ∀ a, Pauli u (f a)) (L : ∀ a, MemLp (f a) 2) (O : Orthonormal ℝ fun a => (L a).toLp _) (w : ι → ℝ) (wp : ∀ k, 0≤ w k) (T : Finset (Fin 41 → ι)) : ∑ I ∈ T, (∏ k, w (I k))*∑ a, cof (f a) (fun k => e (I k))^2≤∑ A : Finset (Bool × ι) with (A.filter (·.1=true)).card=u, ∏ k ∈ A, w k.2 := by
  classical
  rw [← sum_filter_of_ne (p:=fun I => (tag u I).Injective)]; swap
  --> ⊢ ∀ x ∈ T, (∏ k, w (x k)) * ∑ a, (cof (f a) fun k => e (x k)) ^ 2 ≠ 0 → Function.Injective (tag u x)
  · intro I _ h i j t; by_contra n
    --> I : Fin 41 → ι;  a✝ : I ∈ T;  h : (∏ k, w (I k)) * ∑ a, (cof (f a) fun k => e (I k)) ^ 2 ≠ 0
    --> i j : Fin 41;  t : tag u I i = tag u I j;  n : ¬i = j  ⊢ False
    have t : (i.val< u ↔ j.val< u) ∧ I i=I j := by simpa [tag] using t
    have (a : Fin m) : cof (f a) (fun k => e (I k))=0 := by
      have := cofs (p a) (fun k => e (I k)) i j n t.1
      --> this : (cof (f a) fun k => e (I ((Equiv.swap i j) k))) = -cof (f a) fun k => e (I k)
      simp only [Equiv.apply_swap_eq_self t.2] at this; /-> this : (cof (f a) fun k => e (I k)) = -cof (f a) fun k => e (I k) -/ linarith
    simp [this] at h
  --> ⊢ ∑ x ∈ T with Function.Injective (tag u x), (∏ k, w (x k)) * ∑ a, (cof (f a) fun k => e (x k)) ^ 2 ≤ …
  have : (∏ k, (1+w k))^2=∏ k : Bool × ι, (1+w k.2) := by simp [Fintype.prod_prod_type]
  rw [← sum_fiberwise_of_maps_to (g:=fun I => univ.image (tag u I)) (t:=univ.filter fun A : Finset (Bool × ι) => (A.filter (·.1=true)).card=u)]; swap
  --> ⊢ ∀ i ∈ {x ∈ T | Function.Injective (tag u x)}, image (tag u i) univ ∈ {A | #({x ∈ A | x.1 = true}) = u}
  · intro I h; refine mem_filter.2 ⟨mem_univ _,?_⟩
    --> I : Fin 41 → ι;  h : I ∈ {x ∈ T | Function.Injective (tag u x)}
    --> ⊢ #({x ∈ image (tag u I) univ | x.1 = true}) = u
    rw [filter_image,card_image_of_injective _ (mem_filter.1 h).2]; simp [tag,Fin.card_filter_val_lt]; /-> ⊢ u ≤ 41 -/ omega
  --> ⊢ ∑ j with #({x ∈ j | x.1 = true}) = u, ∑ i ∈ {x ∈ T | Function.Injective (tag u x)} with image (tag u i) univ = j, (∏ k, w (i k)) * ∑ a, (cof (f a) fun k => e (i k)) ^ 2 ≤ …
  refine sum_le_sum fun A _ => ?_
  --> A : Finset (Bool × ι);  x✝ : A ∈ {A | #({x ∈ A | x.1 = true}) = u}
  --> ⊢ ∑ i ∈ … with image (tag u i) univ = A, … ≤ ∏ k ∈ A, w k.2
  generalize hF : Finset.filter (fun I => univ.image (tag u I)=A) (Finset.filter (fun I => (tag u I).Injective) T)=F
  --> F : Finset (Fin 41 → ι)
  --> hF : {I ∈ {I ∈ T | Function.Injective (tag u I)} | image (tag u I) univ = A} = F
  --> ⊢ ∑ i ∈ F, (∏ k, w (i k)) * ∑ a, (cof (f a) fun k => e (i k)) ^ 2 ≤ ∏ k ∈ A, w k.2
  have M (I) (h : I ∈ F) : (tag u I).Injective ∧ univ.image (tag u I)=A := by rw [← hF,mem_filter,mem_filter] at h; /-> h : (I ∈ T ∧ Function.Injective (tag u I)) ∧ image (tag u I) univ = A -/ exact ⟨h.1.2,h.2⟩
  have W (I) (h : I ∈ F) : ∏ k, w (I k)=∏ k ∈ A, w k.2 := by rw [← (M I h).2,prod_image (M I h).1.injOn]; /-> ⊢ ∏ k, w (I k) = ∏ x, w (tag u I x).2 -/ rfl
  rw [sum_congr rfl fun I h => by rw [W I h],← mul_sum]
  --> ⊢ (∏ k ∈ A, w k.2) * ∑ i ∈ F, ∑ a, (cof (f a) fun k => e (i k)) ^ 2 ≤ ∏ k ∈ A, w k.2
  apply mul_le_of_le_one_right (prod_nonneg fun _ _ => wp _)
  --> ⊢ ∑ i ∈ F, ∑ a, (cof (f a) fun k => e (i k)) ^ 2 ≤ 1
  rcases F.eq_empty_or_nonempty with h|⟨J,hJ⟩; /-> h : F = ∅ -/ simp [h]
  --> J : Fin 41 → ι;  hJ : J ∈ F
  choose! z z1 z2 using fun I (h : I ∈ F) => same e u J (M J hJ).1 univ I (fun i => by
    --> I : Fin 41 → ι;  h : I ∈ F;  i : Fin 41  ⊢ ∃ j, tag u I j = tag u J i
    have := mem_image_of_mem (tag u J) (mem_univ i)
    --> this : tag u J i ∈ image (tag u J) univ
    rw [(M J hJ).2,← (M I h).2] at this; simpa using this) (by simp)
  --> z : (Fin 41 → ι) → ℝ;  z1 : ∀ I ∈ F, z I ^ 2 = 1
  --> z2 : ∀ I ∈ F, ∀ (f : (Fin 41 → Space) → ℝ), Pauli u f → (cof f fun k => e (I k)) = z I * cof f fun k => e (J k)
  let P := fun I : Fin 41 → ι => (prL fun k => e (I k)).toLp _
  have oP : Orthonormal ℝ P := orthonormal_iff_ite.2 fun I K => by
    --> I K : Fin 41 → ι  ⊢ inner ℝ (P I) (P K) = if I = K then 1 else 0
    have a (i j) : ∫ x, e i x*e j x=if i=j then 1 else 0 := by rw [← innM _ (Lp.memLp _),Lp.toLp_coeFn]; /-> ⊢ inner ℝ (e i) (e j) = if i = j then 1 else 0 -/ exact orthonormal_iff_ite.1 o i j
    simp only [P,innL,← prod_mul_distrib]
    --> ⊢ ∫ (x : Cf 41), ∏ x_1, ↑↑(e (I x_1)) (x x_1) * ↑↑(e (K x_1)) (x x_1) = if I = K then 1 else 0
    rw [integral_fintype_prod_volume_eq_prod fun k x => e (I k) x*e (K k) x]; /-> ⊢ ∏ i, ∫ (x : Space), ↑↑(e (I i)) x * ↑↑(e (K i)) x = if I = K then 1 else 0 -/ simp [a,prod_boole,funext_iff]
  have B := O.sum_inner_products_le (s:=univ) (∑ I ∈ F, z I•P I)
  --> B : ∑ i, ‖inner ℝ (MemLp.toLp (f i) ⋯) (∑ I ∈ F, z I • P I)‖ ^ 2 ≤ ‖∑ I ∈ F, z I • P I‖ ^ 2
  have a (a) : inner ℝ ((L a).toLp _) (∑ I ∈ F, z I•P I)=F.card*cof (f a) (fun k => e (J k)) := by
    rw [inner_sum,← nsmul_eq_mul,← sum_const]; refine sum_congr rfl fun I h => ?_
    --> I : Fin 41 → ι;  h : I ∈ F  ⊢ inner ℝ (MemLp.toLp (f a) ⋯) (z I • P I) = cof (f a) fun k => e (J k)
    rw [inner_smul_right,real_inner_comm]; simp only [P,innL]
    --> ⊢ z I * ∫ (x : Cf 41), (∏ k, ↑↑(e (I k)) (x k)) * f a x = cof (f a) fun k => e (J k)
    change _*cof (f a) (fun k => e (I k))=_
    --> ⊢ (z I * cof (f a) fun k => e (I k)) = cof (f a) fun k => e (J k)
    rw [z2 I h _ (p a),← mul_assoc,← sq,z1 I h,one_mul]
  --> a : ∀ (a : Fin m), inner ℝ (MemLp.toLp (f a) ⋯) (∑ I ∈ F, z I • P I) = ↑(#F) * cof (f a) fun k => e (J k)
  rw [← real_inner_self_eq_norm_sq (∑ I ∈ F, z I•P I),oP.inner_sum] at B
  --> B : ∑ i, ‖inner ℝ (MemLp.toLp (f i) ⋯) (∑ I ∈ F, z I • P I)‖ ^ 2 ≤ ∑ i ∈ F, (starRingEnd ℝ) (z i) * z i
  simp only [a,norm_eq_abs,sq_abs,mul_pow,← mul_sum,conj_trivial,← sq] at B
  --> B : ↑(#F) ^ 2 * ∑ i, (cof (f i) fun k => e (J k)) ^ 2 ≤ ∑ x ∈ F, z x ^ 2
  rw [sum_congr rfl z1] at B
  --> B : ↑(#F) ^ 2 * ∑ i, (cof (f i) fun k => e (J k)) ^ 2 ≤ ∑ x ∈ F, 1
  rw [sum_congr rfl (g:=fun _ => ∑ a, cof (f a) (fun k => e (J k))^2) fun I h => by simp only [z2 I h _ (p _),mul_pow,z1 I h,one_mul]]
  --> ⊢ ∑ x ∈ F, ∑ a, (cof (f a) fun k => e (J k)) ^ 2 ≤ 1
  simp only [sum_const,nsmul_eq_mul] at B ⊢
  --> B : ↑(#F) ^ 2 * ∑ i, (cof (f i) fun k => e (J k)) ^ 2 ≤ ↑(#F) * 1
  --> ⊢ ↑(#F) * ∑ a, (cof (f a) fun k => e (J k)) ^ 2 ≤ 1
  apply le_of_mul_le_mul_left _ (Nat.cast_pos.2 (card_pos.2 ⟨J,hJ⟩)); /-> ⊢ ↑(#F) * (↑(#F) * ∑ a, (cof (f a) fun k => e (J k)) ^ 2) ≤ ↑(#F) * 1 -/ linarith
lemma jens (o : Orthonormal ℝ e) {n} {f : Cf (n+1) → ℝ} (c : Continuous f) (s : HasCompactSupport f) (N : ∫ x, f x^2=1) (l : ι → ℝ) (Λ M E : ℝ) (lM : ∀ k, M≤ l k) (LM : M≤Λ) (big : E+1≤Λ+n*M) (H : ∑ i, (Λ-∑ k, (Λ-l k)*∫ y, ct f i (e k) y^2)≤ E) : exp (-10*E)≤∑ I : Fin (n+1) → ι, (∏ k, exp (-10*l (I k)))*cof f (fun k => e (I k))^2 := by
  classical
  obtain ⟨w,b,sub,hb⟩ := o.toSubtypeRange.exists_hilbertBasis_extension
  --> w : Set ↥LL;  b : HilbertBasis ↑w ℝ ↥LL;  sub : Set.range e ⊆ w;  hb : ⇑b = Subtype.val
  have : Fact ((2:ENNReal)≠⊤) := ⟨by simp⟩
  have : Countable w := Pairwise.countable_of_isOpen_disjoint (s:=fun k => Metric.ball (b k) (1/2)) (fun i j h => Metric.ball_disjoint_ball (by
    --> i j : ↑w;  h : i ≠ j  ⊢ 1 / 2 + 1 / 2 ≤ dist (b i) (b j)
    have := norm_sub_sq_real (b i) (b j)
    --> this : ‖b i - b j‖ ^ 2 = ‖b i‖ ^ 2 - 2 * inner ℝ (b i) (b j) + ‖b j‖ ^ 2
    rw [b.orthonormal.1,b.orthonormal.1,b.orthonormal.2 h] at this
    --> this : ‖b i - b j‖ ^ 2 = 1 ^ 2 - 2 * 0 + 1 ^ 2
    rw [dist_eq_norm]; nlinarith [norm_nonneg (b i-b j)])) (fun _ => Metric.isOpen_ball) (fun _ => by simp)
  obtain ⟨j,bj⟩ : ∃ j : ι → w, ∀ k, b (j k)=e k := ⟨fun k => ⟨e k,sub ⟨k,rfl⟩⟩,fun k => by rw [hb]⟩
  have ji : j.Injective := fun a c h => o.linearIndependent.injective (by rw [← bj,h,bj])
  have A := parN b _ f c s; rw [N] at A
  --> A : HasSum (fun I => (cof f fun k => b (I k)) ^ 2) 1
  let W := fun x : w => Λ-∑ k, (Λ-l k)*if x=j k then 1 else 0
  have Wj (k) : W (j k)=l k := by simp [W,ji.eq_iff]
  have Wo (x) (h : ∀ k, x≠j k) : W x=Λ := by simp [W,h]
  have WM (x) : 0≤ W x-M := by
    by_cases h : ∃ k, x=j k
    --> h : ∃ k, x = j k
    · obtain ⟨k,rfl⟩ := h; /-> k : ι  ⊢ 0 ≤ W (j k) - M -/ linarith [Wj k,lM k]
    --> h : ¬∃ k, x = j k
    · linarith [Wo x (not_exists.1 h)]
  have B := hasSum_sum (s:=univ) fun i _ => (A.mul_left Λ).sub (hasSum_sum (s:=univ) fun k _ => (parK b c s i (j k)).mul_left (Λ-l k))
  --> B : HasSum (fun b_1 => ∑ i, (Λ * (cof f fun k => b (b_1 k)) ^ 2 - ∑ i_1, (Λ - l i_1) * ((if b_1 i = j i_1 then 1 else 0) * (cof f fun k => b (b_1 k)) ^ 2))) (∑ i, (Λ * 1 - ∑ i_1, (Λ - l i_1) * ∫ (y : Cf n), ct f i (b (j i_1)) y ^ 2))
  simp only [← mul_assoc,← sum_mul,← sub_mul,bj,mul_one] at B
  --> B : HasSum (fun b_1 => (∑ i, (Λ - ∑ i_1, (Λ - l i_1) * if b_1 i = j i_1 then 1 else 0)) * (cof f fun k => b (b_1 k)) ^ 2) (∑ x, (Λ - ∑ x_1, (Λ - l x_1) * ∫ (y : Cf n), ct f x (e x_1) y ^ 2))
  let g := fun I : Fin (n+1) → w => max (exp (-10*E)*(1+10*E-10*∑ i, W (I i))) 0*cof f (fun k => b (I k))^2
  have C := (ji.comp_left.hasSum_iff (f:=g) (fun I h => by
    --> I : Fin (n + 1) → ↑w;  h : I ∉ Set.range fun x => j ∘ x  ⊢ g I = 0
    obtain ⟨i,hi⟩ : ∃ i, ∀ k, I i≠j k := by
      by_contra! z; choose K hK using z; /-> K : Fin (n + 1) → ι;  hK : ∀ (i : Fin (n + 1)), I i = j (K i)  ⊢ False -/ exact h ⟨K,(funext hK).symm⟩
    have := single_le_sum (fun i _ => WM (I i)) (mem_univ i)
    --> this : W (I i) - M ≤ ∑ x, (W (I x) - M)
    rw [Wo _ hi,sum_sub_distrib] at this; simp only [sum_const,card_univ,Fintype.card_fin,nsmul_eq_mul] at this; push_cast at this
    --> this : Λ - M ≤ ∑ x, W (I x) - (↑n + 1) * M
    exact mul_eq_zero_of_left (max_eq_right (mul_nonpos_of_nonneg_of_nonpos (exp_pos _).le (by linarith))) _)).1 (hasSum_fintype _)
  --> C : HasSum g (∑ b, (g ∘ fun x => j ∘ x) b)
  refine le_trans ?_ ((hasSum_le (fun I => ?_) (((A.mul_left (1+10*E)).sub (B.mul_left 10)).mul_left (exp (-10*E))) C).trans (sum_le_sum fun I _ => ?_))
  --> ⊢ rexp (-10 * E) ≤ rexp (-10 * E) * ((1 + 10 * E) * 1 - 10 * ∑ x, (Λ - ∑ x_1, (Λ - l x_1) * ∫ (y : Cf n), ct f x (e x_1) y ^ 2))
  · exact le_mul_of_one_le_right (exp_pos _).le (by linarith)
  --> I : Fin (n + 1) → ↑w
  --> ⊢ rexp (-10 * E) * ((1 + 10 * E) * (cof f fun k => b (I k)) ^ 2 - 10 * ((∑ i, (Λ - ∑ i_1, (Λ - l i_1) * if I i = j i_1 then 1 else 0)) * (cof f fun k => b (I k)) ^ 2)) ≤ g I
  · exact le_trans (le_of_eq (by simp only [W]; ring)) (mul_le_mul_of_nonneg_right (le_max_left _ _) (sq_nonneg _))
  --> I : Fin (n + 1) → ι;  x✝ : I ∈ univ
  --> ⊢ (g ∘ fun x => j ∘ x) I ≤ (∏ k, rexp (-10 * l (I k))) * (cof f fun k => e (I k)) ^ 2
  simp only [g,Function.comp,Wj,bj,← exp_sum,← mul_sum]
  --> ⊢ max (rexp (-10 * E) * (1 + 10 * E - 10 * ∑ x, l (I x))) 0 * (cof f fun k => e (I k)) ^ 2 ≤ rexp (-10 * ∑ x, l (I x)) * (cof f fun k => e (I k)) ^ 2
  refine mul_le_mul_of_nonneg_right (max_le ?_ (exp_pos _).le) (sq_nonneg _)
  --> ⊢ rexp (-10 * E) * (1 + 10 * E - 10 * ∑ x, l (I x)) ≤ rexp (-10 * ∑ x, l (I x))
  rw [← le_div_iff₀' (exp_pos _),← exp_sub]; /-> ⊢ 1 + 10 * E - 10 * ∑ x, l (I x) ≤ rexp (-10 * ∑ x, l (I x) - -10 * E) -/ exact le_trans (by linarith) (add_one_le_exp _)
end

abbrev Sp := Metric.sphere (0:Space) 1
instance spM : MeasureSpace Sp := ⟨(volume : Measure Space).toSphere⟩
instance spF : IsFiniteMeasure (volume : Measure Sp) := inferInstanceAs (IsFiniteMeasure (volume : Measure Space).toSphere)
lemma spI {f : Sp → ℝ} (h : Continuous f) : HI f (∫ x, f x) := .of (h.integrable_of_hasCompactSupport (.of_compactSpace _))
lemma sp1 (x : Sp) : x.1 0^2+x.1 1^2+x.1 2^2=1 := by simpa [Fin.sum_univ_three] using (nsq x).symm
lemma spC {f : ℝ → Sp → ℝ} (h : Continuous fun p : ℝ × Sp => f p.1 p.2) : Continuous fun t => ∫ x, f t x := by simpa using continuous_parametric_integral_of_continuous (μ:=volume) (f:=f) h isCompact_univ
lemma spD {f g : ℝ → Sp → ℝ} (c : ∀ t, Continuous (f t)) (h : Continuous fun p : ℝ × Sp => g p.1 p.2) (d : ∀ t x, HasDerivAt (f · x) (g t x) t) (t) : HasDerivAt (fun t => ∫ x, f t x) (∫ x, g t x) t := …  -- left out, as it's proved elsewhere
lemma polar {f : Space → ℝ} (h : Integrable f) : ∫ x, f x=∫ r in Set.Ioi (0:ℝ), r^2*∫ x : Sp, f (r•x.1) := …  -- left out, as it's proved elsewhere
lemma polB {f : Space → ℝ} {R} (p : 0≤ R) (h : IntegrableOn f (Metric.closedBall 0 R)) : ∫ x in Metric.closedBall 0 R, f x=∫ r in (0:ℝ)..R, r^2*∫ x : Sp, f (r•x.1) := by
  rw [← integral_indicator measurableSet_closedBall,polar (h.integrable_indicator measurableSet_closedBall),intervalIntegral.integral_of_le p,← Set.Ioi_inter_Iic,← setIntegral_indicator measurableSet_Iic]
  --> ⊢ ∫ (r : ℝ) in Set.Ioi 0, r ^ 2 * ∫ (x : ↑Sp), (Metric.closedBall 0 R).indicator f (r • ↑x) = ∫ (x : ℝ) in Set.Ioi 0, (Set.Iic R).indicator (fun x => x ^ 2 * ∫ (x_1 : ↑Sp), f (x • ↑x_1)) x ∂volume
  refine setIntegral_congr_fun measurableSet_Ioi fun r (h : 0< r) => ?_
  --> r : ℝ;  h : 0 < r  ⊢ … = (Set.Iic R).indicator … r
  by_cases k : r≤ R <;> simp [Set.indicator,norm_smul,abs_of_pos h,k]
open Pointwise in
lemma rotI (U : Space ≃ₗᵢ[ℝ] Space) {f : Space → ℝ} (c : Continuous f) : ∫ x : Sp, f (U x)=∫ x : Sp, f x := …  -- left out, as it's proved elsewhere
def SM : Subalgebra ℝ (Space → ℝ) where
  carrier := {f | ContDiff ℝ (⊤:ℕ∞) f}
  mul_mem' {f g} (a : ContDiff ℝ (⊤:ℕ∞) f) (b : ContDiff ℝ (⊤:ℕ∞) g) := a.mul b
  add_mem' {f g} (a : ContDiff ℝ (⊤:ℕ∞) f) (b : ContDiff ℝ (⊤:ℕ∞) g) := a.add b
  algebraMap_mem' r := show ContDiff ℝ (⊤:ℕ∞) (fun _ : Space => r) from contDiff_const
lemma Ss (f : SM) : ContDiff ℝ (⊤:ℕ∞) f.1 := f.2
lemma Sdf (f : SM) : Differentiable ℝ f.1 := (Ss f).differentiable (by simp)
def JJ (a : Fin 3) (x : Space) : Space := x (a+1)•ee (a+2)-x (a+2)•ee (a+1)
def Lr (a : Fin 3) : SM →ₗ[ℝ] SM where
  toFun f := ⟨fun x => fderiv ℝ f.1 x (JJ a x),((Ss f).fderiv_right (m:=(⊤:ℕ∞)) (by simp)).clm_apply (by unfold JJ; fun_prop)⟩
  map_add' f g := by ext x; simp [fderiv_add (Sdf f x) (Sdf g x)]
  map_smul' c f := by ext x; simp [fderiv_const_smul (Sdf f x)]
lemma Lre (a f x) : (Lr a f).1 x=fderiv ℝ f.1 x (JJ a x) := rfl
lemma Lm (a f g) : Lr a (f*g)=Lr a f*g+f*Lr a g := by ext x; simp [Lre,fderiv_mul (Sdf f x) (Sdf g x)]; /-> x : Space  ⊢ ↑f x * (fderiv ℝ (↑g) x) (JJ a x) + ↑g x * (fderiv ℝ (↑f) x) (JJ a x) = (fderiv ℝ (↑f) x) (JJ a x) * ↑g x + ↑f x * (fderiv ℝ (↑g) x) (JJ a x) -/ ring
lemma SI (f : SM) : HI (fun x : Sp => f.1 x) (∫ x : Sp, f.1 x) := spI ((Ss f).continuous.comp continuous_subtype_val)
def MM : SM →ₗ[ℝ] ℝ where
  toFun f := ∫ x : Sp, f.1 x
  map_add' f g := ((SI f).add (SI g)).2
  map_smul' c f := ((SI f).mul c).2
lemma Mc {f g : SM} (h : ∀ x : Sp, f.1 x=g.1 x) : MM f=MM g := integral_congr_ae (.of_forall h)
lemma Mp (f : SM) : 0≤ MM (f*f) := integral_nonneg fun x => mul_self_nonneg (f.1 x)
lemma ML (a f) : MM (Lr a f)=0 := by
  let u := fun (t:ℝ) (x:Space) => x+sin t•JJ a x+(1-cos t)•JJ a (JJ a x)
  have c := (Ss f).continuous
  --> c : Continuous ↑f
  have c' := (Ss f).continuous_fderiv (by simp)
  --> c' : Continuous (fderiv ℝ ↑f)
  have e (t) : ∫ x : Sp, f.1 (u t x)=MM f := by
    let U : Space →ₗᵢ[ℝ] Space := ⟨⟨⟨u t,fun x y => by ext k; simp [u,JJ]; ring⟩,fun c x => by ext k; simp [u,JJ]; ring⟩,fun x => by
      --> x : Space  ⊢ ‖{ toFun := u t, map_add' := ⋯, map_smul' := ⋯ } x‖ = ‖x‖
      rw [← sq_eq_sq₀ (norm_nonneg _) (norm_nonneg _),nsq,nsq]
      --> ⊢ ∑ k, ({ toFun := u t, map_add' := ⋯, map_smul' := ⋯ } x).ofLp k ^ 2 = ∑ k, x.ofLp k ^ 2
      have := sin_sq_add_cos_sq t
      --> this : sin t ^ 2 + cos t ^ 2 = 1
      fin_cases a <;> simp [u,JJ,ee,Fin.sum_univ_three] <;> grind⟩
    exact rotI (U.toLinearIsometryEquiv rfl) c
  have := spD (f:=fun t x => f.1 (u t x)) (g:=fun t x => fderiv ℝ f.1 (u t x) (cos t•JJ a x+(- -sin t)•JJ a (JJ a x))) (fun t => c.comp (by simp only [u,JJ]; fun_prop)) ((c'.comp (by simp only [u,JJ]; fun_prop)).clm_apply (by simp only [JJ]; fun_prop)) (fun t x => (Sdf f _).hasFDerivAt.comp_hasDerivAt t ((((hasDerivAt_sin t).smul_const _).const_add _).add (((hasDerivAt_cos t).const_sub 1).smul_const _))) 0
  --> this : HasDerivAt (fun t => ∫ (x : ↑Sp), ↑f (u t ↑x)) (∫ (x : ↑Sp), (fderiv ℝ (↑f) (u 0 ↑x)) (cos 0 • JJ a ↑x + - -sin 0 • JJ a (JJ a ↑x))) 0
  simp only [e] at this
  --> this : HasDerivAt (fun t => MM f) … 0
  change ∫ x : Sp, fderiv ℝ f.1 x (JJ a x)=0
  simpa [u] using this.unique (hasDerivAt_const _ _)
def AA : SM →ₗ[ℝ] SM := -∑ a, Lr a ∘ₗ Lr a
def BB : LinearMap.BilinForm ℝ SM := (LinearMap.mul ℝ SM).compr₂ MM
def Df : LinearMap.BilinForm ℝ SM := ∑ a, BB.compl₁₂ (Lr a) (Lr a)
lemma Be (f g) : BB f g=MM (f*g) := rfl
lemma Bsy (f g) : BB f g=BB g f := by simp [Be,mul_comm]
lemma Dsy (f g) : Df f g=Df g f := by simp [Df,Be,mul_comm]
lemma Dp (f) : 0≤ Df f f := by simpa [Df,Be] using sum_nonneg (s:=univ) fun a _ => Mp (Lr a f)
lemma DA (f g) : Df f g=BB f (AA g) := by
  simp [Df,AA,← sum_neg_distrib]; refine sum_congr rfl fun a _ => ?_
  --> a : Fin 3;  x✝ : a ∈ univ  ⊢ (BB ((Lr a) f)) ((Lr a) g) = -(BB f) ((Lr a) ((Lr a) g))
  have := ML a (f*Lr a g); rw [Lm,map_add] at this; simp only [Be]; /-> this : MM ((Lr a) f * (Lr a) g) + MM (f * (Lr a) ((Lr a) g)) = 0  ⊢ MM ((Lr a) f * (Lr a) g) = -MM (f * (Lr a) ((Lr a) g)) -/ linarith
def XX (k : Fin 3) : SM := ⟨fun x => x k,by change ContDiff ℝ (⊤:ℕ∞) _; /-> ⊢ ContDiff ℝ ↑⊤ fun x => x.ofLp k -/ fun_prop⟩
@[simp] lemma Xe (k x) : (XX k).1 x=x k := rfl
lemma LX (a k) : Lr a (XX k)=(if k=a+2 then XX (a+1) else 0)-(if k=a+1 then XX (a+2) else 0) := by
  ext x; rw [Lre,show (XX k).1=EuclideanSpace.proj (𝕜:=ℝ) k from rfl,ContinuousLinearMap.fderiv]
  --> x : Space  ⊢ (EuclideanSpace.proj k) (JJ a x) = ↑(… - if k = a + 1 then XX (a + 2) else 0) x
  fin_cases a <;> fin_cases k <;> simp [JJ,ee]
lemma Lpw (a f) (n : ℕ) : Lr a (f^n)=(n:ℝ)•(f^(n-1)*Lr a f) := by ext x; simp [Lre,fderiv_pow n (Sdf f x)]; /-> x : Space  ⊢ ↑n * ↑f x ^ (n - 1) * (fderiv ℝ (↑f) x) (JJ a x) = ↑n * (↑f x ^ (n - 1) * (fderiv ℝ (↑f) x) (JJ a x)) -/ ring
lemma Lone (a) : Lr a 1=0 := by simpa using Lpw a 1 0
def mon (a b c : ℕ) := XX 0^a*XX 1^b*XX 2^c
lemma Lmon (k a b c) : Lr k (mon a b c)=![(c:ℝ)•mon a (b+1) (c-1)-(b:ℝ)•mon a (b-1) (c+1),(a:ℝ)•mon (a-1) b (c+1)-(c:ℝ)•mon (a+1) b (c-1),(b:ℝ)•mon (a+1) (b-1) c-(a:ℝ)•mon (a-1) (b+1) c] k := by
  simp only [mon,Lm,Lpw,LX]; ext x; /-> x : Space  ⊢ (long) -/ fin_cases k <;> simp <;> ring
def la (l : ℕ) : ℝ := l*(l+1)
lemma lam : StrictMono la := strictMono_nat_of_lt_succ fun n => by simp [la]; nlinarith [n.cast_nonneg (α:=ℝ)]
lemma Bc (f) {g h : SM} (e : ∀ x : Sp, g.1 x=h.1 x) : BB f g=BB f h := Mc fun x => by simp [e x]
lemma Dmon (f a b c) : Df f (mon a b c)=BB f (la (a+b+c)•mon a b c-(((a:ℝ)*(a-1))•mon (a-2) b c+((b:ℝ)*(b-1))•mon a (b-2) c+((c:ℝ)*(c-1))•mon a b (c-2))) := by
  rw [DA]; refine Bc f fun x => ?_
  --> x : ↑Sp  ⊢ ↑(AA (mon a b c)) ↑x = ↑… ↑x
  have e (p q : SM) : (p-q).1 x=p.1 x-(x.1 0^2+x.1 1^2+x.1 2^2)*q.1 x := by simp [sp1]
  rw [e]; simp [AA,Fin.sum_univ_three,Lmon]; simp [mon,la]
  rcases a with _|_|a <;> rcases b with _|_|b <;> rcases c with _|_|c <;> simp only [Nat.add_sub_cancel,show ∀ n, n+1+1-2=n from fun _ => rfl,Nat.reduceAdd,Nat.reduceSub] <;> push_cast <;> ring
def YY : Fin 9 → SM := ![mon 0 0 0,mon 1 0 0,mon 0 1 0,mon 0 0 1,mon 1 1 0,mon 1 0 1,mon 0 1 1,mon 2 0 0-mon 0 2 0,mon 2 0 0+mon 0 2 0-(2:ℝ)•mon 0 0 2]
def Yl : Fin 9 → ℕ := ![0,1,1,1,2,2,2,2,2]
lemma DY (f j) : Df f (YY j)=la (Yl j)*BB f (YY j) := by fin_cases j <;> simp [YY,Yl,Dmon,la] <;> ring
lemma Yo (i j) (h : i≠j) : BB (YY i) (YY j)=0 := by
  by_cases e : Yl i=Yl j; swap
  --> e : ¬Yl i = Yl j
  · have := DY (YY i) j; rw [Dsy,DY,Bsy] at this
    --> this : la (Yl i) * (BB (YY i)) (YY j) = la (Yl j) * (BB (YY i)) (YY j)
    exact (mul_eq_mul_right_iff.1 this).resolve_left (lam.injective.ne e)
  --> e : Yl i = Yl j
  have m (a b c d e f) : BB (mon a b c) (mon d e f)=MM (mon (a+d) (b+e) (c+f)) := by rw [Be]; congr 1; unfold mon; /-> ⊢ XX 0 ^ a * XX 1 ^ b * XX 2 ^ c * (XX 0 ^ d * XX 1 ^ e * XX 2 ^ f) = XX 0 ^ (a + d) * XX 1 ^ (b + e) * XX 2 ^ (c + f) -/ ring
  have z (k a b c) := ML k (mon a b c)
  --> z : ∀ (k : Fin 3) (a b c : ℕ), MM ((Lr k) (mon a b c)) = 0
  have := And.intro (z 0 0 2 0) <| And.intro (z 1 2 0 0) <| And.intro (z 2 2 0 0) <| And.intro (z 0 2 2 0) <| And.intro (z 1 2 2 0) <| And.intro (z 2 2 0 2) <| And.intro (z 0 0 4 0) <| And.intro (z 0 0 0 4) <| And.intro (z 1 4 0 0) <| And.intro (z 1 0 0 4) <| And.intro (z 2 4 0 0) <| And.intro (z 2 0 4 0) <| And.intro (z 2 3 1 0) <| And.intro (z 2 1 3 0) (z 2 1 1 2)
  simp [Lmon] at this; casesm* _ ∧ _
  --> left✝¹³ : MM (mon 0 1 1) = 0;  left✝¹² : MM (mon 1 0 1) = 0;  left✝¹¹ : MM (mon 1 1 0) = 0
  --> left✝¹⁰ : MM (mon 2 1 1) = 0;  left✝⁹ : MM (mon 1 2 1) = 0;  left✝⁸ : MM (mon 1 1 2) = 0
  --> left✝⁷ : MM (mon 0 3 1) = 0;  left✝⁶ : MM (mon 0 1 3) = 0;  left✝⁵ : MM (mon 3 0 1) = 0
  --> left✝⁴ : MM (mon 1 0 3) = 0;  left✝³ : MM (mon 3 1 0) = 0;  left✝² : MM (mon 1 3 0) = 0
  --> left✝¹ : MM (mon 4 0 0) - 3 * MM (mon 2 2 0) = 0;  left✝ : 3 * MM (mon 2 2 0) - MM (mon 0 4 0) = 0
  --> right✝ : MM (mon 2 0 2) - MM (mon 0 2 2) = 0
  fin_cases i <;> fin_cases j <;> first | exact absurd rfl h | exact absurd e (by decide) | (simp [YY,m]; linarith)
lemma pyth {ι} (q : LinearMap.BilinForm ℝ SM) (sy : ∀ f g, q f g=q g f) (f : SM) (s : Finset ι) (p : ι → SM) (o : ∀ i j, i≠j → q (p i) (p j)=0) : q (f-∑ i ∈ s, p i) (f-∑ i ∈ s, p i)=q f f-∑ i ∈ s, (2*q f (p i)-q (p i) (p i)) := by
  have : ∑ j ∈ s, ∑ i ∈ s, q (p i) (p j)=∑ j ∈ s, q (p j) (p j) := sum_congr rfl fun j h => sum_eq_single_of_mem j h fun i _ n => o i j n
  have t2 := sum_comm.trans this
  --> t2 : ∑ x ∈ s, ∑ y ∈ s, (q (p x)) (p y) = ∑ j ∈ s, (q (p j)) (p j)
  simp [sy _ f,this,t2,← mul_sum]; /-> ⊢ (q f) f - ∑ x ∈ s, (q f) (p x) - (∑ x ∈ s, (q f) (p x) - ∑ j ∈ s, (q (p j)) (p j)) = (q f) f - (2 * ∑ x ∈ s, (q f) (p x) - ∑ j ∈ s, (q (p j)) (p j)) -/ ring
lemma sph0 (f : SM) (H : ∀ j, BB f (YY j)=0) : 12*BB f f≤ Df f f := by
  let E (l : ℕ) : Submodule ℝ SM := (⨅ g, (Df g-la l•BB g).ker) ⊓ ⨅ _ : l<3, (BB f).ker
  have mE (l p) : p ∈ E l ↔ (∀ g, Df g p=la l*BB g p) ∧ (l<3 → BB f p=0) := by simp [E,sub_eq_zero]
  clear_value E
  let F (n : ℕ) := ⨆ l : Fin n, E l
  have EF {l n} (h : l< n) : E l≤ F n := le_iSup (fun l : Fin n => E l) ⟨l,h⟩
  have FF {l n} (h : l≤ n) : F l≤ F n := iSup_le fun k => EF (by omega)
  have low (a b c) (h : a+b+c<3) : BB f (mon a b c)=0 := by
    have := Bc f (g:=mon 2 0 0+mon 0 2 0+mon 0 0 2) (h:=mon 0 0 0) fun x => by simpa [mon] using sp1 x
    --> this : (BB f) (mon 2 0 0 + mon 0 2 0 + mon 0 0 2) = (BB f) (mon 0 0 0)
    simp [Fin.forall_fin_succ,YY] at H this; casesm* _ ∧ _
    --> this : (BB f) (mon 2 0 0) + (BB f) (mon 0 2 0) + (BB f) (mon 0 0 2) = (BB f) (mon 0 0 0)
    --> left✝⁷ : (BB f) (mon 0 0 0) = 0;  left✝⁶ : (BB f) (mon 1 0 0) = 0;  left✝⁵ : (BB f) (mon 0 1 0) = 0
    --> left✝⁴ : (BB f) (mon 0 0 1) = 0;  left✝³ : (BB f) (mon 1 1 0) = 0;  left✝² : (BB f) (mon 1 0 1) = 0
    --> left✝¹ : (BB f) (mon 0 1 1) = 0;  left✝ : (BB f) (mon 2 0 0) - (BB f) (mon 0 2 0) = 0
    --> right✝ : (BB f) (mon 2 0 0) + (BB f) (mon 0 2 0) - 2 * (BB f) (mon 0 0 2) = 0
    have : a<3 := by omega
    have : b<3 := by omega
    have : c<3 := by omega
    interval_cases a <;> interval_cases b <;> interval_cases c <;> first | omega | linarith
  have sol (n p) (h : p ∈ F n) : ∃ q ∈ F n, (n<3 → BB f q=0) ∧ ∀ g, Df g q=la n*BB g q-BB g p := by
    induction h using Submodule.iSup_induction' with
    | mem l p h =>
      --> l : Fin n;  h : p ∈ E ↑l
      have := sub_pos.2 (lam l.2)
      --> this : 0 < la n - la ↑l
      obtain ⟨a,b⟩ := (mE _ _).1 h
      --> a : ∀ (g : ↥SM), (Df g) p = la ↑l * (BB g) p;  b : ↑l < 3 → (BB f) p = 0
      exact ⟨(la n-la l)⁻¹•p,Submodule.smul_mem _ _ (EF l.2 h),fun h => by simp [b (by omega)],fun g => by simp only [map_smul,a,smul_eq_mul]; field_simp; /-> g : ↥SM  ⊢ la ↑l * (BB g) p = (BB g) p * (la n - (la n - la ↑l)) -/ ring⟩
    --> ⊢ ∃ q ∈ F n, (n < 3 → (BB f) q = 0) ∧ ∀ (g : ↥SM), (Df g) q = la n * (BB g) q - (BB g) 0
    | zero => exact ⟨0,by simp⟩
    | add p q _ _ a b =>
      --> q : ↥SM;  hx✝ : p ∈ ⨆ i, E ↑i;  hy✝ : q ∈ ⨆ i, E ↑i
      --> a : ∃ q ∈ F n, (n < 3 → (BB f) q = 0) ∧ ∀ (g : ↥SM), (Df g) q = la n * (BB g) q - (BB g) p
      --> b : ∃ q_1 ∈ F n, (n < 3 → (BB f) q_1 = 0) ∧ ∀ (g : ↥SM), (Df g) q_1 = la n * (BB g) q_1 - (BB g) q
      --> ⊢ ∃ q_1 ∈ F n, (n < 3 → (BB f) q_1 = 0) ∧ ∀ (g : ↥SM), (Df g) q_1 = la n * (BB g) q_1 - (BB g) (p + q)
      obtain ⟨x,a,c,d⟩ := a; obtain ⟨y,b,e,k⟩ := b
      --> x : ↥SM;  a : x ∈ F n;  c : n < 3 → (BB f) x = 0
      --> d : ∀ (g : ↥SM), (Df g) x = la n * (BB g) x - (BB g) p;  y : ↥SM;  b : y ∈ F n
      --> e : n < 3 → (BB f) y = 0;  k : ∀ (g : ↥SM), (Df g) y = la n * (BB g) y - (BB g) q
      exact ⟨x+y,add_mem a b,fun h => by simp [c h,e h],fun g => by simp [d,k]; /-> g : ↥SM  ⊢ la n * (BB g) x - (BB g) p + (la n * (BB g) y - (BB g) q) = la n * ((BB g) x + (BB g) y) - ((BB g) p + (BB g) q) -/ ring⟩
  have mo (n) : ∀ a b c, a+b+c=n → mon a b c ∈ F (n+1) := by
    induction n using Nat.strong_induction_on with | _ n ih => ?_
    --> ih : ∀ m < n, ∀ (a b c : ℕ), a + b + c = m → mon a b c ∈ F (m + 1)
    intro a b c h
    --> a b c : ℕ;  h : a + b + c = n
    have t (k a b c : ℕ) (h : 2≤ k → a+b+c< n) : ((k:ℝ)*(k-1))•mon a b c ∈ F n := by
      rcases lt_or_ge k 2 with l|l
      --> l : k < 2
      · interval_cases k <;> simp
      --> l : 2 ≤ k
      exact Submodule.smul_mem _ _ (FF (h l) (ih _ (h l) a b c rfl))
    obtain ⟨q,u,v,w⟩ := sol n _ (add_mem (add_mem (t a (a-2) b c (by omega)) (t b a (b-2) c (by omega))) (t c a b (c-2) (by omega)))
    --> q : ↥SM;  u : q ∈ F n;  v : n < 3 → (BB f) q = 0
    --> w : ∀ (g : ↥SM), (Df g) q = la n * (BB g) q - (BB g) ((↑a * (↑a - 1)) • mon (a - 2) b c + (↑b * (↑b - 1)) • mon a (b - 2) c + (↑c * (↑c - 1)) • mon a b (c - 2))
    rw [← sub_add_cancel (mon a b c) q]
    --> ⊢ mon a b c - q + q ∈ F (n + 1)
    refine add_mem (EF n.lt_succ_self ((mE _ _).2 ⟨fun g => ?_,fun l => by simp [v l,low a b c (by omega)]⟩)) (FF n.le_succ u)
    --> g : ↥SM  ⊢ (Df g) (mon a b c - q) = la n * (BB g) (mon a b c - q)
    simp only [map_sub,Dmon,w,h,map_smul,smul_eq_mul]; /-> ⊢ la n * (BB g) (mon a b c) - (BB g) ((↑a * (↑a - 1)) • mon (a - 2) b c + (↑b * (↑b - 1)) • mon a (b - 2) c + (↑c * (↑c - 1)) • mon a b (c - 2)) - (la n * (BB g) q - (BB g) ((↑a * (↑a - 1)) • mon (a - 2) b c + (↑b * (↑b - 1)) • mon a (b - 2) c + (↑c * (↑c - 1)) • mon a b (c - 2))) = la n * ((BB g) (mon a b c) - (BB g) q) -/ ring
  have al : (Algebra.adjoin ℝ (Set.range XX)).toSubmodule≤⨆ l, E l := by
    rw [Algebra.adjoin_eq_span,Submodule.span_le]; intro p h
    --> p : ↥SM;  h : p ∈ ↑(Submonoid.closure (Set.range XX))  ⊢ p ∈ ↑(⨆ l, E l)
    obtain ⟨a,rfl⟩ := Submonoid.mem_closure_range_iff_of_fintype.1 h
    --> a : Fin 3 → ℕ;  h : ∏ i, XX i ^ a i ∈ ↑(Submonoid.closure (Set.range XX))
    --> ⊢ ∏ i, XX i ^ a i ∈ ↑(⨆ l, E l)
    rw [Fin.prod_univ_three]
    --> ⊢ XX 0 ^ a 0 * XX 1 ^ a 1 * XX 2 ^ a 2 ∈ ↑(⨆ l, E l)
    exact (show F _≤⨆ l, E l from iSup_le fun l => le_iSup E l) (mo _ (a 0) (a 1) (a 2) rfl)
  have key (p) (h : p ∈ ⨆ l, E l) : 12*BB f f≤ Df f f+12*BB (f-p) (f-p) := by
    obtain ⟨p,h9,rfl⟩ := (Submodule.mem_iSup_iff_exists_finsupp _ _).1 h
    --> p : ℕ →₀ ↥SM;  h9 : ∀ (i : ℕ), p i ∈ E i;  h : (p.sum fun _i xi => xi) ∈ ⨆ l, E l
    --> ⊢ 12 * (BB f) f ≤ (Df f) f + 12 * (BB (f - p.sum fun _i xi => xi)) (f - p.sum fun _i xi => xi)
    have h := h9
    --> h : ∀ (i : ℕ), p i ∈ E i
    simp only [mE] at h
    --> h : ∀ (i : ℕ), (∀ (g : ↥SM), (Df g) (p i) = la i * (BB g) (p i)) ∧ (i < 3 → (BB f) (p i) = 0)
    have o (i j) (n : i≠j) : BB (p i) (p j)=0 := by
      have := (h j).1 (p i); rw [Dsy,(h i).1,Bsy] at this
      --> this : la i * (BB (p i)) (p j) = la j * (BB (p i)) (p j)
      exact (mul_eq_mul_right_iff.1 this).resolve_left (lam.injective.ne n)
    have a := Dp (f-∑ l ∈ p.support, p l)
    --> a : 0 ≤ (Df (f - ∑ l ∈ p.support, p l)) (f - ∑ l ∈ p.support, p l)
    rw [pyth Df Dsy _ _ _ fun i j n => by rw [(h j).1,o i j n,mul_zero]] at a
    --> a : 0 ≤ (Df f) f - ∑ i ∈ p.support, (2 * (Df f) (p i) - (Df (p i)) (p i))
    have a := Dp (f-∑ l ∈ p.support, (if l<3 then 0 else 12/la l)•p l)
    --> a : 0 ≤ (Df (f - ∑ l ∈ p.support, (if l < 3 then 0 else 12 / la l) • p l)) (f - ∑ l ∈ p.support, (if l < 3 then 0 else 12 / la l) • p l)
    rw [pyth Df Dsy _ _ _ fun i j n => by simp only [map_smul,LinearMap.smul_apply,(h j).1,o i j n,mul_zero,smul_zero]] at a
    --> a : 0 ≤ (Df f) f - ∑ i ∈ p.support, (2 * (Df f) ((if i < 3 then 0 else 12 / la i) • p i) - (Df ((if i < 3 then 0 else 12 / la i) • p i)) ((if i < 3 then 0 else 12 / la i) • p i))
    rw [Finsupp.sum,pyth BB Bsy _ _ _ o,mul_sub,mul_sum]
    --> ⊢ 12 * (BB f) f ≤ (Df f) f + (12 * (BB f) f - ∑ i ∈ p.support, 12 * (2 * (BB f) (p i) - (BB (p i)) (p i)))
    have t (x y : ℝ) (a : 0≤ Df f f-x) (b : y≤ x) : 12*BB f f≤ Df f f+(12*BB f f-y) := by linarith
    refine t _ _ a (sum_le_sum fun l _ => ?_)
    --> l : ℕ;  x✝ : l ∈ p.support
    --> ⊢ 12 * (2 * (BB f) (p l) - (BB (p l)) (p l)) ≤ 2 * (Df f) ((if l < 3 then 0 else 12 / la l) • p l) - (Df ((if l < 3 then 0 else 12 / la l) • p l)) ((if l < 3 then 0 else 12 / la l) • p l)
    have P : 0≤ BB (p l) (p l) := Mp _
    simp only [map_smul,LinearMap.smul_apply,(h l).1,smul_eq_mul]; split_ifs with c
    --> c : l < 3  ⊢ … ≤ 2 * (0 * (la l * (BB f) (p l))) - 0 * (0 * (la l * (BB (p l)) (p l)))
    · rw [(h l).2 c]; /-> ⊢ 12 * (2 * 0 - (BB (p l)) (p l)) ≤ 2 * (0 * (la l * 0)) - 0 * (0 * (la l * (BB (p l)) (p l))) -/ linarith
    --> c : ¬l < 3
    --> ⊢ … ≤ 2 * (12 / la l * (la l * (BB f) (p l))) - 12 / la l * (12 / la l * (la l * (BB (p l)) (p l)))
    have : 12≤ la l := le_trans (by norm_num [la]) (lam.monotone (not_lt.1 c))
    field_simp; /-> ⊢ (2 * (BB f) (p l) - (BB (p l)) (p l)) * la l ≤ 2 * (BB f) (p l) * la l - 12 * (BB (p l)) (p l) -/ nlinarith
  let r : SM →ₐ[ℝ] C(Sp,ℝ) := { toFun f := ⟨fun x => f.1 x,(Ss f).continuous.comp continuous_subtype_val⟩, map_one' := rfl, map_mul' _ _ := rfl, map_zero' := rfl, map_add' _ _ := rfl, commutes' _ := rfl }
  refine le_of_forall_pos_le_add fun ε hε => ?_
  --> ε : ℝ;  hε : 0 < ε  ⊢ 12 * (BB f) f ≤ (Df f) f + ε
  obtain ⟨t,t0,t1⟩ := exists_pos_mul_lt hε (12*MM 1)
  --> t : ℝ;  t0 : 0 < t;  t1 : 12 * MM 1 * t < ε
  obtain ⟨⟨_,p,hp,rfl⟩,n⟩ := ContinuousMap.exists_mem_subalgebra_near_continuous_of_separatesPoints ((Algebra.adjoin ℝ (Set.range XX)).map r) (fun x y n => by
    --> x y : ↑Sp;  n : x ≠ y
    --> ⊢ ∃ f ∈ (fun f => ⇑f) '' ↑(Subalgebra.map r (Algebra.adjoin ℝ (Set.range XX))), f x ≠ f y
    obtain ⟨k,h⟩ : ∃ k, x.1 k≠y.1 k := by by_contra! h; /-> h : ∀ (k : Fin 3), (↑x).ofLp k = (↑y).ofLp k  ⊢ False -/ exact n (by ext k; /-> k : Fin 3  ⊢ (↑x).ofLp k = (↑y).ofLp k -/ exact h k)
    exact ⟨_,⟨r (XX k),⟨XX k,Algebra.subset_adjoin ⟨k,rfl⟩,rfl⟩,rfl⟩,h⟩) (r f) (r f).2 √t (sqrt_pos.2 t0)
  --> p : ↥SM;  hp : p ∈ ↑(Algebra.adjoin ℝ (Set.range XX)).toSubsemiring
  --> n : ∀ (x : ↑Sp), ‖↑⟨↑r p, ⋯⟩ x - (r f) x‖ < √t
  have : BB (f-p) (f-p)≤ t*MM 1 := (SI ((f-p)*(f-p))).le ((SI 1).mul t) fun x => by
    --> x : ↑Sp  ⊢ ↑((f - p) * (f - p)) ↑x ≤ t * ↑1 ↑x
    have := (lt_sqrt (abs_nonneg _)).1 (show |p.1 x-f.1 x|<√t from n x)
    --> this : |↑p ↑x - ↑f ↑x| ^ 2 < t
    simp at this ⊢; /-> this : (↑p ↑x - ↑f ↑x) ^ 2 < t  ⊢ (↑f ↑x - ↑p ↑x) * (↑f ↑x - ↑p ↑x) ≤ t -/ linarith
  linarith [key p (al hp)]
def Yc (f : SM) (j) := (BB (YY j) (YY j))⁻¹*BB f (YY j)^2
lemma sph (f : SM) : ∑ j, Yc f j≤ BB f f ∧ 12*(BB f f-∑ j, Yc f j)≤ Df f f-∑ j, la (Yl j)*Yc f j := by
  let g := f-∑ j, (BB f (YY j)/BB (YY j) (YY j))•YY j
  have a : BB g g=BB f f-∑ j, Yc f j := by
    simp only [g]; rw [pyth BB Bsy _ _ _ fun i j n => by simp [Yo i j n]]; congr 1; refine sum_congr rfl fun j _ => ?_
    --> j : Fin 9;  x✝ : j ∈ univ
    --> ⊢ 2 * (BB f) (((BB f) (YY j) / (BB (YY j)) (YY j)) • YY j) - (BB (((BB f) (YY j) / (BB (YY j)) (YY j)) • YY j)) (((BB f) (YY j) / (BB (YY j)) (YY j)) • YY j) = Yc f j
    simp [Yc]; /-> ⊢ 2 * ((BB f) (YY j) / (BB (YY j)) (YY j) * (BB f) (YY j)) - (BB f) (YY j) / (BB (YY j)) (YY j) * ((BB f) (YY j) / (BB (YY j)) (YY j) * (BB (YY j)) (YY j)) = ((BB (YY j)) (YY j))⁻¹ * (BB f) (YY j) ^ 2 -/ grind
  have b : Df g g=Df f f-∑ j, la (Yl j)*Yc f j := by
    simp only [g]; rw [pyth Df Dsy _ _ _ fun i j n => by simp [DY,Yo i j n]]; congr 1; refine sum_congr rfl fun j _ => ?_
    --> j : Fin 9;  x✝ : j ∈ univ
    --> ⊢ 2 * (Df f) (((BB f) (YY j) / (BB (YY j)) (YY j)) • YY j) - (Df (((BB f) (YY j) / (BB (YY j)) (YY j)) • YY j)) (((BB f) (YY j) / (BB (YY j)) (YY j)) • YY j) = la (Yl j) * Yc f j
    simp [Yc,DY]; /-> ⊢ 2 * ((BB f) (YY j) / (BB (YY j)) (YY j) * (la (Yl j) * (BB f) (YY j))) - (BB f) (YY j) / (BB (YY j)) (YY j) * ((BB f) (YY j) / (BB (YY j)) (YY j) * (la (Yl j) * (BB (YY j)) (YY j))) = la (Yl j) * (((BB (YY j)) (YY j))⁻¹ * (BB f) (YY j) ^ 2) -/ grind
  refine ⟨by linarith [show 0≤ BB g g from Mp g],a ▸ b ▸ sph0 g fun j => ?_⟩
  --> j : Fin 9  ⊢ (BB g) (YY j) = 0
  simp [g]; rw [sum_eq_single_of_mem j (mem_univ _) fun i _ n => by simp [Yo i j n]]
  --> ⊢ (BB f) (YY j) - (BB f) (YY j) / (BB (YY j)) (YY j) * (BB (YY j)) (YY j) = 0
  by_cases z : BB (YY j) (YY j)=0; swap; /-> z : ¬(BB (YY j)) (YY j) = 0 -/ simp [z]
  --> z : (BB (YY j)) (YY j) = 0
  have := discrim_le_zero (a:=0) (b:=2*BB f (YY j)) (c:=BB f f) fun t => by
    --> t : ℝ  ⊢ 0 ≤ 0 * (t * t) + 2 * (BB f) (YY j) * t + (BB f) f
    have : 0≤ BB (f+t•YY j) (f+t•YY j) := Mp _
    simp [z,Bsy (YY j) f] at this; /-> this : 0 ≤ (BB f) f + t * (BB f) (YY j) + t * (BB f) (YY j) -/ linarith
  --> this : discrim 0 (2 * (BB f) (YY j)) ((BB f) f) ≤ 0
  simpa [z,discrim] using this
def uu (f : Space → ℝ) (j) (r : ℝ) := ∫ x : Sp, f (r•x.1)*(YY j).1 x
lemma ball {f : Space → ℝ} (h : ContDiff ℝ (⊤:ℕ∞) f) {κ R : ℝ} (k0 : 0≤κ) (R0 : 0≤ R) {V q : ℝ → ℝ} (cq : Continuous q) (Vq : ∀ r, r^2*V r=q r) (bar : ∀ r ∈ Set.Icc 0 R, 0≤12*κ+q r)
    (H : ∀ j (d : ℝ → ℝ), Continuous d → (∀ r, HasDerivAt (uu f j) (d r) r) → 0≤∫ r in (0:ℝ)..R, (κ*r^2*d r^2+(κ*la (Yl j)+q r)*uu f j r^2)) : 0≤∫ x in Metric.closedBall 0 R, (κ*∑ k, fderiv ℝ f x (ee k)^2+V ‖x‖*f x^2) := by
  by_cases I : IntegrableOn (fun x => κ*∑ k, fderiv ℝ f x (ee k)^2+V ‖x‖*f x^2) (Metric.closedBall 0 R); swap; /-> I : ¬IntegrableOn (fun x => κ * ∑ k, (fderiv ℝ f x) (ee k) ^ 2 + V ‖x‖ * f x ^ 2) (Metric.closedBall 0 R) volume -/ exact (integral_undef I).ge
  --> I : IntegrableOn (fun x => κ * ∑ k, (fderiv ℝ f x) (ee k) ^ 2 + V ‖x‖ * f x ^ 2) (Metric.closedBall 0 R) volume
  have c := h.continuous
  --> c : Continuous f
  have c' := h.continuous_fderiv (by simp)
  --> c' : Continuous (fderiv ℝ f)
  have cY (j) : Continuous fun p : ℝ × Sp => (YY j).1 p.2 := (Ss _).continuous.comp (by fun_prop)
  let d := fun j (r:ℝ) => ∫ x : Sp, fderiv ℝ f (r•x.1) x*(YY j).1 x
  have cd (j) : Continuous (d j) := spC (Continuous.mul (by fun_prop) (cY j))
  have cu (j) : Continuous (uu f j) := spC (Continuous.mul (by fun_prop) (cY j))
  have du (j r) : HasDerivAt (uu f j) (d j r) r := spD (g:=fun r x => fderiv ℝ f (r•x.1) x*(YY j).1 x) (fun t => Continuous.mul (by fun_prop) ((Ss _).continuous.comp continuous_subtype_val)) (Continuous.mul (by fun_prop) (cY j)) (fun t x => by simpa using (ldv h 0 x t).mul_const ((YY j).1 x)) r
  let K := fun r : ℝ => ∫ x : Sp, ∑ k, fderiv ℝ f (r•x.1) (ee k)^2
  let N := fun r : ℝ => ∫ x : Sp, f (r•x.1)*f (r•x.1)
  have cK : Continuous K := spC (by fun_prop)
  have cN : Continuous N := spC (by fun_prop)
  have iK (r:ℝ) : HI (fun x : Sp => ∑ k, fderiv ℝ f (r•x.1) (ee k)^2) (K r) := spI (by fun_prop)
  have iN (r:ℝ) : HI (fun x : Sp => f (r•x.1)*f (r•x.1)) (N r) := spI (by fun_prop)
  rw [polB R0 I,intervalIntegral.integral_congr (g:=fun r => κ*(r^2*K r)+q r*N r) fun r hr => by
    --> r : ℝ;  hr : r ∈ Set.uIcc 0 R
    --> ⊢ r ^ 2 * ∫ (x : ↑Sp), κ * ∑ k, (fderiv ℝ f (r • ↑x)) (ee k) ^ 2 + V ‖r • ↑x‖ * f (r • ↑x) ^ 2 = (fun r => κ * (r ^ 2 * K r) + q r * N r) r
    rw [Set.uIcc_of_le R0] at hr
    --> hr : r ∈ Set.Icc 0 R
    simp only [norm_smul,norm_eq_of_mem_sphere,mul_one,norm_of_nonneg hr.1,sq (f _)]
    --> ⊢ r ^ 2 * ∫ (x : ↑Sp), … + V r * (f (r • ↑x) * f (r • ↑x)) = κ * (r ^ 2 * K r) + q r * N r
    rw [(((iK r).mul κ).add ((iN r).mul (V r))).2,← Vq]; /-> ⊢ r ^ 2 * (κ * K r + V r * N r) = κ * (r ^ 2 * K r) + r ^ 2 * V r * N r -/ ring]
  --> ⊢ 0 ≤ ∫ (x : ℝ) in 0..R, κ * (x ^ 2 * K x) + q x * N x
  refine (sum_nonneg (s:=univ) fun j _ => mul_nonneg (inv_nonneg.2 (Mp (YY j))) (H j _ (cd j) (du j))).trans ?_
  --> ⊢ ∑ i, (MM (YY i * YY i))⁻¹ * ∫ (r : ℝ) in 0..R, κ * r ^ 2 * d i r ^ 2 + (κ * la (Yl i) + q r) * uu f i r ^ 2 ≤ …
  simp only [← intervalIntegral.integral_const_mul]
  --> ⊢ ∑ x, ∫ (x_1 : ℝ) in 0..R, (MM (YY x * YY x))⁻¹ * (κ * x_1 ^ 2 * d x x_1 ^ 2 + (κ * la (Yl x) + q x_1) * uu f x x_1 ^ 2) ≤ …
  rw [← intervalIntegral.integral_finset_sum fun j _ => Continuous.intervalIntegrable (by clear_value d; fun_prop) _ _]
  --> ⊢ ∫ (x : ℝ) in 0..R, ∑ i, (MM (YY i * YY i))⁻¹ * (κ * x ^ 2 * d i x ^ 2 + (κ * la (Yl i) + q x) * uu f i x ^ 2) ≤ …
  refine intervalIntegral.integral_mono_on R0 (Continuous.intervalIntegrable (by clear_value d; fun_prop) _ _) (Continuous.intervalIntegrable (by clear_value K N; fun_prop) _ _) fun r hr => ?_
  --> r : ℝ;  hr : r ∈ Set.Icc 0 R
  --> ⊢ ∑ i, (MM (YY i * YY i))⁻¹ * (κ * r ^ 2 * d i r ^ 2 + (κ * la (Yl i) + q r) * uu f i r ^ 2) ≤ κ * (r ^ 2 * K r) + q r * N r
  let F : SM := ⟨fun x => f (r•x),h.comp (by fun_prop)⟩
  let G : SM := ⟨fun x => fderiv ℝ f (r•x) x,((h.fderiv_right (m:=(⊤:ℕ∞)) (by simp)).comp (contDiff_const_smul r)).clm_apply contDiff_id⟩
  have e : r^2*BB G G+Df F F≤ r^2*K r := by
    simp only [Df,LinearMap.sum_apply]
    --> ⊢ r ^ 2 * (BB G) G + ∑ d, ((LinearMap.compl₁₂ BB (Lr d) (Lr d)) F) F ≤ r ^ 2 * K r
    refine (((SI (G*G)).mul (r^2)).add (HI.sum univ fun a _ => SI (Lr a F*Lr a F))).le ((iK r).mul _) fun x => le_of_eq ?_
    --> x : ↑Sp
    --> ⊢ r ^ 2 * ↑(G * G) ↑x + ∑ i, ↑((Lr i) F * (Lr i) F) ↑x = r ^ 2 * ∑ k, (fderiv ℝ f (r • ↑x)) (ee k) ^ 2
    have a : fderiv ℝ f (r•x.1) x=fderiv ℝ f (r•x.1) (∑ k, x.1 k•ee k) := by congr 1; ext k; /-> k : Fin 3  ⊢ (↑x).ofLp k = (∑ k, (↑x).ofLp k • ee k).ofLp k -/ fin_cases k <;> simp [ee,Fin.sum_univ_three]
    simp [Lre,F,G,fderiv_comp_smul,a,Fin.sum_univ_three,JJ]
    linear_combination r^2*(fderiv ℝ f (r•x.1) (ee 0)^2+fderiv ℝ f (r•x.1) (ee 1)^2+fderiv ℝ f (r•x.1) (ee 2)^2)*sp1 x
  trans κ*r^2*∑ j, Yc G j+κ*∑ j, la (Yl j)*Yc F j+q r*∑ j, Yc F j
  --> ⊢ … ≤ κ * r ^ 2 * ∑ j, Yc G j + κ * ∑ j, la (Yl j) * Yc F j + q r * ∑ j, Yc F j
  · simp only [mul_sum,← sum_add_distrib]; refine sum_le_sum fun j _ => le_of_eq ?_
    --> j : Fin 9;  x✝ : j ∈ univ
    --> ⊢ (MM (YY j * YY j))⁻¹ * (κ * r ^ 2 * d j r ^ 2 + (κ * la (Yl j) + q r) * uu f j r ^ 2) = κ * r ^ 2 * Yc G j + κ * (la (Yl j) * Yc F j) + q r * Yc F j
    rw [show d j r=BB G (YY j) from rfl,show uu f j r=BB F (YY j) from rfl,← Be]; unfold Yc; /-> ⊢ ((BB (YY j)) (YY j))⁻¹ * (κ * r ^ 2 * (BB G) (YY j) ^ 2 + (κ * la (Yl j) + q r) * (BB F) (YY j) ^ 2) = κ * r ^ 2 * (((BB (YY j)) (YY j))⁻¹ * (BB G) (YY j) ^ 2) + κ * (la (Yl j) * (((BB (YY j)) (YY j))⁻¹ * (BB F) (YY j) ^ 2)) + q r * (((BB (YY j)) (YY j))⁻¹ * (BB F) (YY j) ^ 2) -/ ring
  --> ⊢ κ * r ^ 2 * ∑ j, Yc G j + κ * ∑ j, la (Yl j) * Yc F j + q r * ∑ j, Yc F j ≤ κ * (r ^ 2 * K r) + q r * N r
  rw [show N r=BB F F from rfl]
  --> ⊢ κ * r ^ 2 * ∑ j, Yc G j + κ * ∑ j, la (Yl j) * Yc F j + q r * ∑ j, Yc F j ≤ κ * (r ^ 2 * K r) + q r * (BB F) F
  linarith [mul_le_mul_of_nonneg_left e k0,mul_le_mul_of_nonneg_left (sph F).2 k0,mul_le_mul_of_nonneg_left (sph F).1 (bar r hr),mul_le_mul_of_nonneg_left (sph G).1 (mul_nonneg k0 (sq_nonneg r))]

def gc (a : ℝ) (x y : Space) := exp (-a*‖y-x‖^2)
lemma gci {a b} (h : 0< a+b) (x z) : HI (fun y => gc a x y*gc b z y) (ov a b ‖x-z‖) := by
  refine ((gs_i h fun k => 2*a*x k+2*b*z k).mul (exp (-a*‖x‖^2-b*‖z‖^2))).to (fun y => ?_) ?_
  --> y : Space
  --> ⊢ rexp (-a * ‖x‖ ^ 2 - b * ‖z‖ ^ 2) * gs (a + b) (fun k => 2 * a * x.ofLp k + 2 * b * z.ofLp k) y = gc a x y * gc b z y
  · simp only [gc,gs,← exp_add,nsq,Fin.sum_univ_three,PiLp.sub_apply]; congr 1; ring
  --> ⊢ (rexp (-a * ‖x‖ ^ 2 - b * ‖z‖ ^ 2) * ms (a + b) fun k => 2 * a * x.ofLp k + 2 * b * z.ofLp k) = ov a b ‖x - z‖
  rw [ms,ov,mul_left_comm,← exp_add]; congr 2
  --> ⊢ -a * ‖x‖ ^ 2 - b * ‖z‖ ^ 2 + (a + b) * ∑ k, ((2 * a * x.ofLp k + 2 * b * z.ofLp k) / (2 * (a + b))) ^ 2 = -(a * b / (a + b)) * ‖x - z‖ ^ 2
  simp only [nsq,Fin.sum_univ_three,PiLp.sub_apply]; field_simp; /-> ⊢ (-(a * (x.ofLp 0 ^ 2 + x.ofLp 1 ^ 2 + x.ofLp 2 ^ 2)) - b * (z.ofLp 0 ^ 2 + z.ofLp 1 ^ 2 + z.ofLp 2 ^ 2)) * (a + b) + ((a * x.ofLp 0 + b * z.ofLp 0) ^ 2 + (a * x.ofLp 1 + b * z.ofLp 1) ^ 2 + (a * x.ofLp 2 + b * z.ofLp 2) ^ 2) = -(a * b * ((x.ofLp 0 - z.ofLp 0) ^ 2 + (x.ofLp 1 - z.ofLp 1) ^ 2 + (x.ofLp 2 - z.ofLp 2) ^ 2)) -/ ring
lemma ovp (a b r) : 0≤ ov a b r := by unfold ov; positivity
def Ok (t : ℕ) := tt t< tt (t+1) ∧ 0< tau t ∧ ∀ c<2, ∀ j<2, 0< be t c j ∧ 0≤ co t c j
lemma nnp {t} (h : Ok t) : 0< nn t := by have := h.2.1; unfold nn ov; /-> this : 0 < tau t  ⊢ 0 < √(π / (tau t + tau t)) ^ 3 * rexp (-(tau t * tau t / (tau t + tau t)) * 0 ^ 2) -/ positivity
lemma wtp {t} (h : Ok t) : 0≤ wt t := by have := nnp h; have := sub_pos.2 h.1; unfold wt; /-> this✝ : 0 < nn t;  this : 0 < tt (t + 1) - tt t  ⊢ 0 ≤ 2 / √π * (tt (t + 1) - tt t) / nn t -/ positivity
def p1 (t c r) := if lng t=1 then ph t c r-nn t/4 else max (ph t c r-nn t/2) 0
lemma ons1 {t} (h : Ok t) (x : Cf 41) : ∑ i, ∑ c ∈ range 2, p1 t c ‖x i-Rn c‖-ss t/2≤∑ i, ∑ j ∈ univ.erase i, 0.5*ov (tau t) (tau t) ‖x i-x j‖ := by
  have b {c j} (a : c ∈ range 2) (b : j ∈ range 2) := h.2.2 c (mem_range.1 a) j (mem_range.1 b)
  --> b : ∀ {c j : ℕ}, c ∈ range 2 → j ∈ range 2 → 0 < be t c j ∧ 0 ≤ co t c j
  have K (S : Finset (Fin 41)) : ∑ i ∈ S, (∑ c ∈ range 2, ph t c ‖x i-Rn c‖-nn t/2)-ss t/2≤∑ i ∈ S, ∑ j ∈ S.erase i, 0.5*ov (tau t) (tau t) ‖x i-x j‖ := by
    let n := fun y => ∑ i ∈ S, gc (tau t) (x i) y
    let s := fun y => ∑ c ∈ range 2, ∑ j ∈ range 2, co t c j*gc (be t c j) (Rn c) y
    have A := (HI.sum S fun i _ => HI.sum S fun j _ => gci (add_pos h.2.1 h.2.1) (x i) (x j)).to (g:=fun y => n y*n y) (fun y => (sum_mul_sum ..).symm) rfl
    --> A : HI (fun y => n y * n y) (∑ i ∈ S, ∑ i_1 ∈ S, ov (tau t) (tau t) ‖x i - x i_1‖)
    have B : HI (fun y => n y*s y) (∑ i ∈ S, ∑ c ∈ range 2, ph t c ‖x i-Rn c‖) := (HI.sum S fun i _ => HI.sum _ fun c hc => HI.sum _ fun j hj => (gci (add_pos h.2.1 (b hc hj).1) (x i) (Rn c)).mul (co t c j)).to (fun y => by simp only [n,s,sum_mul]; simp only [mul_sum]; sc; sc; sc; ring) rfl
    have C : HI (fun y => s y*s y) (ss t) := by
      refine (HI.sum _ fun c hc => HI.sum _ fun i hi => HI.sum _ fun d hd => HI.sum _ fun j hj => (gci (add_pos (b hc hi).1 (b hd hj).1) (Rn c) (Rn d)).mul (co t c i*co t d j)).to (fun y => ?_) ?_
      --> y : Space
      --> ⊢ ∑ i ∈ range 2, ∑ i_1 ∈ range 2, ∑ i_2 ∈ range 2, ∑ i_3 ∈ range 2, co t i i_1 * co t i_2 i_3 * (gc (be t i i_1) (Rn i) y * gc (be t i_2 i_3) (Rn i_2) y) = s y * s y
      · simp only [s,sum_range_succ,sum_range_zero]; ring
      --> ⊢ ∑ i ∈ range 2, ∑ i_1 ∈ range 2, ∑ i_2 ∈ range 2, ∑ i_3 ∈ range 2, co t i i_1 * co t i_2 i_3 * ov (be t i i_1) (be t i_2 i_3) ‖Rn i - Rn i_2‖ = ss t
      · simp [ss,sum_range_succ,R01,norm_sub_rev (Rn 1) (Rn 0)]
    have := (B.mul 2).le (A.add C) fun y => by linarith [sq_nonneg (n y-s y)]
    --> this : 2 * ∑ i ∈ S, ∑ c ∈ range 2, ph t c ‖x i - Rn c‖ ≤ ∑ i ∈ S, ∑ i_1 ∈ S, ov (tau t) (tau t) ‖x i - x i_1‖ + ss t
    rw [sum_congr rfl fun i (hi : i ∈ S) => sum_erase_eq_sub hi]
    --> ⊢ … ≤ ∑ i ∈ S, (∑ x_1 ∈ S, 0.5 * ov (tau t) (tau t) ‖x i - x x_1‖ - 0.5 * ov (tau t) (tau t) ‖x i - x i‖)
    simp only [sum_sub_distrib,← mul_sum,sub_self,norm_zero,sum_const,nsmul_eq_mul,nn]; /-> ⊢ ∑ x_1 ∈ S, ∑ c ∈ range 2, ph t c ‖x x_1 - Rn c‖ - ↑(#S) * (ov (tau t) (tau t) 0 / 2) - ss t / 2 ≤ 0.5 * ∑ i ∈ S, ∑ i_1 ∈ S, ov (tau t) (tau t) ‖x i - x i_1‖ - 0.5 * (↑(#S) * ov (tau t) (tau t) 0) -/ linarith
  by_cases l : lng t=1
  --> l : lng t = 1
  · refine le_trans (le_of_eq ?_) (K univ); congr 1; sc; simp only [p1,if_pos l,sum_range_succ,sum_range_zero]; /-> x✝¹ : Fin 41;  x✝ : x✝¹ ∈ univ  ⊢ 0 + (ph t 0 ‖x x✝¹ - Rn 0‖ - nn t / 4) + (ph t 1 ‖x x✝¹ - Rn 1‖ - nn t / 4) = 0 + ph t 0 ‖x x✝¹ - Rn 0‖ + ph t 1 ‖x x✝¹ - Rn 1‖ - nn t / 2 -/ ring
  --> l : ¬lng t = 1
  refine le_trans ?_ ((K (univ.filter fun i => nn t/2≤∑ c ∈ range 2, ph t c ‖x i-Rn c‖)).trans ?_)
  --> ⊢ … ≤ ∑ i with nn t / 2 ≤ ∑ c ∈ range 2, ph t c ‖x i - Rn c‖, (∑ c ∈ range 2, ph t c ‖x i - Rn c‖ - nn t / 2) - ss t / 2
  · rw [sum_filter]; refine sub_le_sub_right (sum_le_sum fun i _ => ?_) _
    --> i : Fin 41;  x✝ : i ∈ univ
    --> ⊢ ∑ c ∈ range 2, p1 t c ‖x i - Rn c‖ ≤ if … then ∑ c ∈ range 2, ph t c ‖x i - Rn c‖ - nn t / 2 else 0
    have p (c) (hc : c ∈ range 2) : 0≤ ph t c ‖x i-Rn c‖ := sum_nonneg fun j hj => mul_nonneg (b hc hj).2 (ovp ..)
    have := p 0 (by simp); have := p 1 (by simp); have := nnp h
    --> this✝¹ : 0 ≤ ph t 0 ‖x i - Rn 0‖;  this✝ : 0 ≤ ph t 1 ‖x i - Rn 1‖;  this : 0 < nn t
    simp only [p1,if_neg l,sum_range_succ,sum_range_zero,max_def]; /-> ⊢ ((0 + if ph t 0 ‖x i - Rn 0‖ - nn t / 2 ≤ 0 then 0 else ph t 0 ‖x i - Rn 0‖ - nn t / 2) + if ph t 1 ‖x i - Rn 1‖ - nn t / 2 ≤ 0 then 0 else ph t 1 ‖x i - Rn 1‖ - nn t / 2) ≤ if nn t / 2 ≤ 0 + ph t 0 ‖x i - Rn 0‖ + ph t 1 ‖x i - Rn 1‖ then 0 + ph t 0 ‖x i - Rn 0‖ + ph t 1 ‖x i - Rn 1‖ - nn t / 2 else 0 -/ split_ifs <;> linarith
  --> ⊢ ∑ i with nn t / 2 ≤ ∑ c ∈ range 2, ph t c ‖x i - Rn c‖, ∑ j ∈ {i | nn t / 2 ≤ ∑ c ∈ range 2, ph t c ‖x i - Rn c‖}.erase i, … ≤ ∑ i, ∑ j ∈ univ.erase i, 0.5 * ov (tau t) (tau t) ‖x i - x j‖
  have p (r) : 0≤0.5*ov (tau t) (tau t) r := mul_nonneg (by norm_num) (ovp ..)
  exact (sum_le_sum fun i _ => sum_le_sum_of_subset_of_nonneg (erase_subset_erase i (subset_univ _)) fun _ _ _ => p _).trans (sum_le_sum_of_subset_of_nonneg (subset_univ _) fun _ _ _ => sum_nonneg fun _ _ => p _)
lemma quad (F : Facts) {r : ℝ} (p : 0< r) : ∑ t ∈ range 120, wt t*ov (tau t) (tau t) r≤1/r := by
  have c : Continuous fun t : ℝ => exp (-t^2*r^2) := by fun_prop
  trans ∑ t ∈ range 120, 2/√π*∫ s in tt t..tt (t+1), exp (-s^2*r^2)
  --> ⊢ … ≤ ∑ t ∈ range 120, 2 / √π * ∫ (s : ℝ) in tt t..tt (t + 1), rexp (-s ^ 2 * r ^ 2)
  · refine sum_le_sum fun t ht => ?_
    --> t : ℕ;  ht : t ∈ range 120
    --> ⊢ wt t * ov (tau t) (tau t) r ≤ 2 / √π * ∫ (s : ℝ) in tt t..tt (t + 1), rexp (-s ^ 2 * r ^ 2)
    have h : Ok t := F.1.2 t (mem_range.1 ht)
    have n := nnp h; have u := h.2.1
    --> n : 0 < nn t;  u : 0 < tau t
    have e : ov (tau t) (tau t) r=nn t*exp (-tau t/2*r^2) := by
      rw [nn,ov,ov,mul_assoc,← exp_add]; congr 2; field_simp; /-> ⊢ -(r ^ 2 * 2) = -(0 ^ 2 * 2) + -((1 + 1) * r ^ 2) -/ ring
    have := intervalIntegral.integral_mono (μ:=volume) (f:=fun s => exp (-tau t/2*r^2)*(1+tau t/2*r^2-s^2*r^2)) h.1.le (Continuous.intervalIntegrable (by fun_prop) _ _) (c.intervalIntegrable _ _) fun s => by
      --> s : ℝ
      --> ⊢ (fun s => rexp (-tau t / 2 * r ^ 2) * (1 + tau t / 2 * r ^ 2 - s ^ 2 * r ^ 2)) s ≤ rexp (-s ^ 2 * r ^ 2)
      dsimp only; rw [← le_div_iff₀' (exp_pos _),← exp_sub]; /-> ⊢ 1 + tau t / 2 * r ^ 2 - s ^ 2 * r ^ 2 ≤ rexp (-s ^ 2 * r ^ 2 - -tau t / 2 * r ^ 2) -/ exact le_trans (by linarith) (add_one_le_exp _)
    --> this : ∫ (u : ℝ) in tt t..tt (t + 1), rexp (-tau t / 2 * r ^ 2) * (1 + tau t / 2 * r ^ 2 - u ^ 2 * r ^ 2) ≤ ∫ (u : ℝ) in tt t..tt (t + 1), rexp (-u ^ 2 * r ^ 2)
    refine le_trans (le_of_eq ?_) (mul_le_mul_of_nonneg_left this (by positivity))
    --> ⊢ wt t * ov (tau t) (tau t) r = 2 / √π * ∫ (u : ℝ) in tt t..tt (t + 1), rexp (-tau t / 2 * r ^ 2) * (1 + tau t / 2 * r ^ 2 - u ^ 2 * r ^ 2)
    rw [e,wt,intervalIntegral.integral_const_mul,intervalIntegral.integral_sub intervalIntegrable_const (Continuous.intervalIntegrable (by fun_prop) _ _),intervalIntegral.integral_mul_const,integral_pow,intervalIntegral.integral_const,smul_eq_mul]
    --> ⊢ 2 / √π * (tt (t + 1) - tt t) / nn t * (nn t * rexp (-tau t / 2 * r ^ 2)) = 2 / √π * (rexp (-tau t / 2 * r ^ 2) * ((tt (t + 1) - tt t) * (1 + tau t / 2 * r ^ 2) - (tt (t + 1) ^ (2 + 1) - tt t ^ (2 + 1)) / (↑2 + 1) * r ^ 2))
    generalize rexp _=z; unfold tau; field_simp; /-> z : ℝ  ⊢ (tt (t + 1) - tt t) * z * 3 * (↑2 + 1) = z * ((tt (t + 1) - tt t) * (3 + (tt t * (tt t + tt (t + 1)) + tt (t + 1) ^ 2) * r ^ 2) * (↑2 + 1) - 3 * r ^ 2 * …) -/ ring
  --> ⊢ ∑ t ∈ range 120, 2 / √π * ∫ (s : ℝ) in tt t..tt (t + 1), rexp (-s ^ 2 * r ^ 2) ≤ 1 / r
  have z (n) (h : n≤120) : 0≤ tt n := by
    induction n with
    --> h : 0 ≤ 120  ⊢ 0 ≤ tt 0
    | zero => exact F.1.1.ge
    --> ih : n ≤ 120 → 0 ≤ tt n;  h : n + 1 ≤ 120  ⊢ 0 ≤ tt (n + 1)
    | succ n ih => exact (ih (by omega)).trans (F.1.2 n h).1.le
  rw [← mul_sum,intervalIntegral.sum_integral_adjacent_intervals fun _ _ => c.intervalIntegrable _ _,← inv_i p.le,F.1.1,intervalIntegral.integral_of_le (z _ le_rfl)]
  --> ⊢ 2 / √π * ∫ (x : ℝ) in Set.Ioc 0 (tt 120), rexp (-x ^ 2 * r ^ 2) ∂volume ≤ 2 / √π * ∫ (t : ℝ) in Set.Ioi 0, rexp (-t ^ 2 * r ^ 2)
  refine mul_le_mul_of_nonneg_left (setIntegral_mono_set (Integrable.integrableOn ?_) (.of_forall fun _ => (exp_pos _).le) (.of_forall fun _ h => h.1)) (by positivity)
  --> ⊢ Integrable (fun x => rexp (-x ^ 2 * r ^ 2)) volume
  exact (integrable_exp_neg_mul_sq (pow_pos p 2)).congr (.of_forall fun _ => congrArg rexp (by ring))
def CS := ∑ t ∈ range 120, wt t*ss t/2
def PT (x : Space) := ∑ c ∈ range 2, PP c ‖x-Rn c‖
lemma PPe (c r) : PP c r=∑ t ∈ range 120, wt t*p1 t c r := rfl
@[fun_prop] lemma PPc (c) : Continuous (PP c) := by
  refine continuous_finset_sum _ fun t _ => ?_
  --> t : ℕ;  x✝ : t ∈ range 120
  --> ⊢ Continuous fun a => wt t * if lng t = 1 then ph t c a - nn t / 4 else max (ph t c a - nn t / 2) 0
  by_cases h : lng t=1 <;> simp only [h,if_true,if_false,ph,ov] <;> fun_prop
lemma ons (F : Facts) : ∀ᵐ x : Cf 41, ∑ i, PT (x i)-CS≤ Vee x := by
  have : ∀ᵐ x : Cf 41, ∀ i j, j≠i → x i≠x j := by
    simp only [ae_all_iff]; intro i j n
    --> i j : Fin 41;  n : j ≠ i  ⊢ ∀ᵐ (a : Cf 41), a i ≠ a j
    let L : Cf 41 →ₗ[ℝ] Space := LinearMap.proj (R:=ℝ) (φ:=fun _ => Space) i-LinearMap.proj j
    have := Measure.addHaar_submodule volume L.ker fun h => by
      --> h : L.ker = ⊤  ⊢ False
      have : Pi.single i (ee 0) ∈ L.ker := h ▸ trivial
      simp [L,n,ee] at this
    --> this : volume ↑L.ker = 0
    exact measure_mono_null (fun x h => by simpa [L,sub_eq_zero] using h) this
  filter_upwards [this] with x h
  --> x : Cf 41;  h : ∀ (i j : Fin 41), j ≠ i → x i ≠ x j
  have o (t) (h : t ∈ range 120) : Ok t := F.1.2 t (mem_range.1 h)
  refine le_trans (le_of_eq ?_) ((sum_le_sum fun t h => mul_le_mul_of_nonneg_left (ons1 (o t h) x) (wtp (o t h))).trans ?_)
  --> ⊢ ∑ i, PT (x i) - CS = ∑ i ∈ range 120, wt i * (∑ i_1, ∑ c ∈ range 2, p1 i c ‖x i_1 - Rn c‖ - ss i / 2)
  · simp only [PT,PPe,CS,mul_sub,sum_sub_distrib,mul_sum,mul_div_assoc]; /-> ⊢ ∑ i, ∑ c ∈ range 2, ∑ t ∈ range 120, wt t * p1 t c ‖x i - Rn c‖ - ∑ x ∈ range 120, wt x * (ss x / 2) = ∑ x_1 ∈ range 120, ∑ x_2, ∑ i ∈ range 2, wt x_1 * p1 x_1 i ‖x x_2 - Rn i‖ - ∑ x ∈ range 120, wt x * (ss x / 2) -/ rw [sc3 (range 120)]
  --> ⊢ ∑ i ∈ range 120, wt i * ∑ i_1, ∑ j ∈ univ.erase i_1, 0.5 * ov (tau i) (tau i) ‖x i_1 - x j‖ ≤ Vee x
  simp only [mul_sum]; rw [sum_comm]; refine sum_le_sum fun i _ => ?_
  --> i : Fin 41;  x✝ : i ∈ univ
  --> ⊢ ∑ x_1 ∈ range 120, ∑ i_1 ∈ univ.erase i, wt x_1 * (0.5 * ov (tau x_1) (tau x_1) ‖x i - x i_1‖) ≤ ∑ j ∈ univ.erase i, 0.5 * (1 / ‖x i - x j‖)
  rw [sum_comm]; refine sum_le_sum fun j hj => ?_
  --> j : Fin 41;  hj : j ∈ univ.erase i
  --> ⊢ ∑ x_1 ∈ range 120, wt x_1 * (0.5 * ov (tau x_1) (tau x_1) ‖x i - x j‖) ≤ 0.5 * (1 / ‖x i - x j‖)
  simp only [mul_left_comm (wt _),← mul_sum]
  --> ⊢ 0.5 * ∑ i_1 ∈ range 120, wt i_1 * ov (tau i_1) (tau i_1) ‖x i - x j‖ ≤ 0.5 * (1 / ‖x i - x j‖)
  linarith [quad F (norm_sub_pos_iff.2 (h i j (ne_of_mem_erase hj)))]
lemma PPm (F : Facts) {c r s} (hc : c<2) (p : 0≤ r) (l : r≤ s) : PP c s≤ PP c r := by
  refine sum_le_sum fun t ht => ?_
  --> t : ℕ;  ht : t ∈ range 120
  --> ⊢ (wt t * if lng t = 1 then ph t c s - nn t / 4 else max (ph t c s - nn t / 2) 0) ≤ wt t * if lng t = 1 then ph t c r - nn t / 4 else max (ph t c r - nn t / 2) 0
  have h : Ok t := F.1.2 t (mem_range.1 ht)
  have : ph t c s≤ ph t c r := sum_le_sum fun j hj => by
    --> j : ℕ;  hj : j ∈ range 2  ⊢ co t c j * ov (tau t) (be t c j) s ≤ co t c j * ov (tau t) (be t c j) r
    obtain ⟨a,b⟩ := h.2.2 c hc j (mem_range.1 hj)
    --> a : 0 < be t c j;  b : 0 ≤ co t c j
    have := h.2.1
    --> this : 0 < tau t
    simp only [ov,neg_mul]; /-> ⊢ co t c j * (√(π / (tau t + be t c j)) ^ 3 * rexp (-(tau t * be t c j / (tau t + be t c j) * s ^ 2))) ≤ co t c j * (√(π / (tau t + be t c j)) ^ 3 * rexp (-(tau t * be t c j / (tau t + be t c j) * r ^ 2))) -/ gcongr
  refine mul_le_mul_of_nonneg_left ?_ (wtp h); /-> ⊢ (if lng t = 1 then ph t c s - nn t / 4 else max (ph t c s - nn t / 2) 0) ≤ … -/ split_ifs <;> gcongr
lemma GGm (F : Facts) {c r s} (hc : c<2) (p : 0< r) (l : r≤ s) : GG c s≤ GG c r := by
  obtain ⟨_,_,_,_⟩ := F.2.1.2.2 c hc
  --> left✝² : 0 < rad c;  left✝¹ : 0 ≤ ga c 1;  left✝ : 0 ≤ ga c 2;  right✝ : 0 ≤ ga c 3
  unfold GG; /-> ⊢ ga c 0 + ga c 1 / s + ga c 2 / s ^ 3 + ga c 3 / s ^ 6 ≤ ga c 0 + ga c 1 / r + ga c 2 / r ^ 3 + ga c 3 / r ^ 6 -/ gcongr
lemma cell (g : ℕ → ℝ) {n r} (p : 0< n) (a : g 0≤ r) (b : r≤ g n) : ∃ i< n, g i≤ r ∧ r≤ g (i+1) := by
  induction n,p using Nat.le_induction with
  | base => exact ⟨0,by simp,a,b⟩
  | succ n _ ih =>
    rcases le_total r (g n) with h|h
    · obtain ⟨i,x,y⟩ := ih h; exact ⟨i,by omega,y⟩
    · exact ⟨n,by simp,h,b⟩
lemma outs (F : Facts) {c r s} (hc : c<2) (a : rad c≤ s) (l : s≤ r) (b : r≤9) : -GG c s≤ PP c r-ZZ c/r := by
  have n := F.2.1.1
  --> n : 0 < ng
  have R := (F.2.1.2.2 c hc).1
  --> R : 0 < rad c
  obtain ⟨i,h,u,v⟩ := cell (go c) (r:=r) n (by simp [go]; linarith) (by simpa [go,n.ne'])
  --> i : ℕ;  h : i < ng;  u : go c i ≤ r;  v : r ≤ go c (i + 1)
  have : 0≤9-rad c := by linarith
  have : ZZ c/r≤ ZZ c/go c i := div_le_div_of_nonneg_left (by unfold ZZ; split_ifs <;> simp) (by unfold go; positivity) u
  linarith [F.2.2.1 c hc i h,PPm F hc (by linarith) v,GGm F hc (by linarith) v,GGm F hc (by linarith) l]
lemma ric {u d Q : ℝ → ℝ} (cd : Continuous d) (cQ : Continuous Q) (du : ∀ r, HasDerivAt u (d r) r) {a b y z M κ : ℝ} (k : 0<κ) (l : a< b) (hy : |y|≤ M*a) (hz : |z|≤ M*b) (H : ∀ r ∈ Set.Icc a b, (z-y)/(b-a)+M^2/κ≤ Q r) : z*u b^2-y*u a^2≤∫ r in a..b, (κ*r^2*d r^2+Q r*u r^2) := by
  have cu : Continuous u := continuous_iff_continuousAt.2 fun r => (du r).continuousAt
  have p := sub_pos.2 l
  --> p : 0 < b - a
  have e : z=y+(z-y)/(b-a)*(b-a) := by field_simp; /-> ⊢ z = y + (z - y) -/ ring
  generalize (z-y)/(b-a)=s at *
  --> s : ℝ;  H : ∀ r ∈ Set.Icc a b, s + M ^ 2 / κ ≤ Q r;  e : z = y + s * (b - a)
  subst e
  --> hz : |y + s * (b - a)| ≤ M * b
  --> ⊢ (y + s * (b - a)) * u b ^ 2 - y * u a ^ 2 ≤ ∫ (r : ℝ) in a..b, κ * r ^ 2 * d r ^ 2 + Q r * u r ^ 2
  have D (r) : HasDerivAt (fun r => (y+s*(r-a))*u r^2) (s*u r^2+2*(y+s*(r-a))*u r*d r) r := (((((hasDerivAt_id' r).sub_const a).const_mul s).const_add y).fun_mul ((du r).fun_pow 2)).congr_deriv (by simp; /-> r : ℝ  ⊢ (y + s * (r - a)) * (2 * u r * d r) = 2 * (y + s * (r - a)) * u r * d r -/ ring)
  have := intervalIntegral.integral_eq_sub_of_hasDerivAt (a:=a) (b:=b) (fun r _ => D r) (Continuous.intervalIntegrable (by fun_prop) _ _)
  --> this : ∫ (y_1 : ℝ) in a..b, s * u y_1 ^ 2 + 2 * (y + s * (y_1 - a)) * u y_1 * d y_1 = (y + s * (b - a)) * u b ^ 2 - (y + s * (a - a)) * u a ^ 2
  rw [sub_self,mul_zero,add_zero] at this; rw [← this]
  --> this : … = (y + s * (b - a)) * u b ^ 2 - y * u a ^ 2
  --> ⊢ ∫ (y_1 : ℝ) in a..b, s * u y_1 ^ 2 + 2 * (y + s * (y_1 - a)) * u y_1 * d y_1 ≤ …
  refine intervalIntegral.integral_mono_on l.le (Continuous.intervalIntegrable (by fun_prop) _ _) (Continuous.intervalIntegrable (by fun_prop) _ _) fun r h => ?_
  --> r : ℝ;  h : r ∈ Set.Icc a b
  --> ⊢ s * u r ^ 2 + 2 * (y + s * (r - a)) * u r * d r ≤ κ * r ^ 2 * d r ^ 2 + Q r * u r ^ 2
  have B : |y+s*(r-a)|≤ M*r := by
    have A := sub_nonneg.2 h.1; have B := sub_nonneg.2 h.2
    --> A : 0 ≤ r - a;  B : 0 ≤ b - r
    rw [abs_le] at *; constructor <;> apply le_of_mul_le_mul_left _ p
    --> hy : -(M * a) ≤ y ∧ y ≤ M * a;  hz : -(M * b) ≤ y + s * (b - a) ∧ y + s * (b - a) ≤ M * b
    --> ⊢ (b - a) * -(M * r) ≤ (b - a) * (y + s * (r - a))
    · linarith [mul_le_mul_of_nonneg_left hy.1 B,mul_le_mul_of_nonneg_left hz.1 A]
    --> hy : -(M * a) ≤ y ∧ y ≤ M * a;  hz : -(M * b) ≤ y + s * (b - a) ∧ y + s * (b - a) ≤ M * b
    --> ⊢ (b - a) * (y + s * (r - a)) ≤ (b - a) * (M * r)
    · linarith [mul_le_mul_of_nonneg_left hy.2 B,mul_le_mul_of_nonneg_left hz.2 A]
  have C := le_abs_self ((y+s*(r-a))*u r*d r); simp only [abs_mul] at C
  --> C : (y + s * (r - a)) * u r * d r ≤ |y + s * (r - a)| * |u r| * |d r|
  have E : (κ*r*|d r|-M*|u r|)^2/κ=κ*r^2*|d r|^2+M^2/κ*|u r|^2-2*M*r*|u r| *|d r| := by field_simp; /-> ⊢ (κ * r * |d r| - M * |u r|) ^ 2 = κ ^ 2 * r ^ 2 * |d r| ^ 2 + M ^ 2 * |u r| ^ 2 - κ * r * |d r| * M * |u r| * 2 -/ ring
  simp only [sq_abs] at E
  --> E : (κ * r * |d r| - M * |u r|) ^ 2 / κ = κ * r ^ 2 * d r ^ 2 + M ^ 2 / κ * u r ^ 2 - 2 * M * r * |u r| * |d r|
  linarith [show 0≤(κ*r*|d r|-M*|u r|)^2/κ by positivity,mul_le_mul_of_nonneg_right B (show 0≤|u r| *|d r| by positivity),mul_le_mul_of_nonneg_right (H r h) (sq_nonneg (u r))]
def VB (c : ℕ) (v r : ℝ) := PP c r-GG (1-c) (4.228-min r (rad c))-v
def QB (c : ℕ) (v r : ℝ) := VB c v r*r^2-ZZ c*r
lemma rads (F : Facts) {c} (h : c<2) : 0< rad c ∧ rad c<4.228 := by
  have := (F.2.1.2.2 0 (by simp)).1; have := (F.2.1.2.2 1 (by simp)).1; have := F.2.1.2.1
  --> this✝¹ : 0 < rad 0;  this✝ : 0 < rad 1;  this : rad 0 + rad 1 < 4.228
  interval_cases c <;> constructor <;> linarith
lemma QBc (F : Facts) {c} (h : c<2) (v) : Continuous (QB c v) := by
  have (r : ℝ) : 4.228-min r (rad c)≠0 := by linarith [(rads F h).2,min_le_right r (rad c)]
  unfold QB VB GG; /-> ⊢ Continuous fun r => (PP c r - (ga (1 - c) 0 + ga (1 - c) 1 / (4.228 - min r (rad c)) + ga (1 - c) 2 / (4.228 - min r (rad c)) ^ 3 + ga (1 - c) 3 / (4.228 - min r (rad c)) ^ 6) - v) * r ^ 2 - ZZ c * r -/ fun_prop (disch := intro r; simp [this r])
lemma grs (F : Facts) {c} (h : c<2) : StrictMono (gr c) ∧ gr c 0=0 ∧ gr c ng=rad c := by
  have n := F.2.1.1; have := (rads F h).1
  --> n : 0 < ng;  this : 0 < rad c
  exact ⟨fun a b l => by unfold gr; gcongr,by simp [gr],by simp [gr,n.ne']⟩
lemma QBq (F : Facts) {c i v w r} (h : c<2) (hi : i< ng) (l : v≤ w) (a : gr c i≤ r) (b : r≤ gr c (i+1)) : qq c i w≤ QB c v r := by
  obtain ⟨m,z,e⟩ := grs F h
  --> m : StrictMono (gr c);  z : gr c 0 = 0;  e : gr c ng = rad c
  have p : 0≤ gr c i := z ▸ m.monotone i.zero_le
  have q : gr c (i+1)≤ rad c := e ▸ m.monotone hi
  have : VV c i-w≤ VB c v r := by
    rw [VV,VB,min_eq_left (b.trans q)]
    --> ⊢ PP c (gr c (i + 1)) - GG (1 - c) (4.228 - gr c (i + 1)) - w ≤ PP c r - GG (1 - c) (4.228 - r) - v
    exact sub_le_sub (sub_le_sub (PPm F h (p.trans a) b) (GGm F (by omega) (by linarith [(rads F h).2]) (by linarith))) l
  refine sub_le_sub (le_trans ?_ (mul_le_mul_of_nonneg_right this (sq_nonneg r))) (mul_le_mul_of_nonneg_left b (by unfold ZZ; /-> ⊢ 0 ≤ ↑(if c = 0 then 24 else 17) -/ split_ifs <;> simp))
  --> ⊢ min ((VV c i - w) * gr c i ^ 2) ((VV c i - w) * gr c (i + 1) ^ 2) ≤ (VV c i - w) * r ^ 2
  rcases le_total 0 (VV c i-w) with s|s
  --> s : 0 ≤ VV c i - w
  · exact min_le_of_left_le (by gcongr)
  --> s : VV c i - w ≤ 0
  · exact min_le_of_right_le (mul_le_mul_of_nonpos_left (pow_le_pow_left₀ (p.trans a) b 2) s)
lemma radial (F : Facts) {j c v} (hj : j< nc) (h : c<2) (ec : cc j=c) (l : v≤ cv j) {u d : ℝ → ℝ} (cd : Continuous d) (du : ∀ r, HasDerivAt u (d r) r) (N : ∀ i ∈ range ng, nd j i≠0 → u (gr c i)=0) : 0≤∫ r in (0:ℝ)..rad c, (ck j*r^2*d r^2+(ck j*la (cl j)+QB c v r)*u r^2) := by
  obtain ⟨m,z,e⟩ := grs F h
  --> m : StrictMono (gr c);  z : gr c 0 = 0;  e : gr c ng = rad c
  obtain ⟨k,y0,y1,-,H⟩ := F.2.2.2.1 j hj
  --> k : 0 < ck j;  y0 : yy j 0 = 0;  y1 : 0 ≤ yy j ng
  --> H : ∀ i < ng, 0 ≤ 12 * ck j + qq (cc j) i (cv j) ∧ (yy j (i + 1) - ya j i) / (gr (cc j) (i + 1) - gr (cc j) i) + max (if i = 0 then 0 else |ya j i| / gr (cc j) i) (|yy j (i + 1)| / gr (cc j) (i + 1)) ^ 2 / ck j ≤ ck j * (↑(cl j) * (↑(cl j) + 1)) + qq (cc j) i (cv j)
  rw [ec] at H
  --> H : ∀ i < ng, 0 ≤ 12 * ck j + qq c i (cv j) ∧ (yy j (i + 1) - ya j i) / (gr c (i + 1) - gr c i) + max (if i = 0 then 0 else |ya j i| / gr c i) (|yy j (i + 1)| / gr c (i + 1)) ^ 2 / ck j ≤ ck j * (↑(cl j) * (↑(cl j) + 1)) + qq c i (cv j)
  have cu : Continuous u := continuous_iff_continuousAt.2 fun r => (du r).continuousAt
  have cq := QBc F h v
  --> cq : Continuous (QB c v)
  have K (i) (hi : i≤ ng) : yy j i*u (gr c i)^2≤∫ r in (0:ℝ)..gr c i, (ck j*r^2*d r^2+(ck j*la (cl j)+QB c v r)*u r^2) := by
    induction i with
    --> hi : 0 ≤ ng  ⊢ yy j 0 * u (gr c 0) ^ 2 ≤ ∫ (r : ℝ) in 0..gr c 0, …
    | zero => simp [z,y0]
    | succ i ih =>
      --> ih : i ≤ ng → yy j i * u (gr c i) ^ 2 ≤ ∫ (r : ℝ) in 0..gr c i, ck j * r ^ 2 * d r ^ 2 + (ck j * la (cl j) + QB c v r) * u r ^ 2
      --> hi : i + 1 ≤ ng  ⊢ yy j (i + 1) * u (gr c (i + 1)) ^ 2 ≤ ∫ (r : ℝ) in 0..gr c (i + 1), …
      have R := ric (Q:=fun r => ck j*la (cl j)+QB c v r) (y:=ya j i) (z:=yy j (i+1)) (M:=max (if i=0 then 0 else |ya j i|/gr c i) (|yy j (i+1)|/gr c (i+1))) cd (by fun_prop) du k (m (lt_add_one i)) (by
        --> ⊢ |ya j i| ≤ max (if i = 0 then 0 else |ya j i| / gr c i) (|yy j (i + 1)| / gr c (i + 1)) * gr c i
        by_cases n : i=0; /-> n : i = 0 -/ simp [n,z,ya,y0]
        --> n : ¬i = 0
        rw [if_neg n]; exact (div_le_iff₀ (z ▸ m (Nat.pos_of_ne_zero n))).1 (le_max_left _ _)) ((div_le_iff₀ (z ▸ m i.succ_pos)).1 (le_max_right _ _)) fun r hr => (H i hi).2.trans (add_le_add le_rfl (QBq F h hi l hr.1 hr.2))
      --> R : yy j (i + 1) * u (gr c (i + 1)) ^ 2 - ya j i * u (gr c i) ^ 2 ≤ ∫ (r : ℝ) in gr c i..gr c (i + 1), ck j * r ^ 2 * d r ^ 2 + (ck j * la (cl j) + QB c v r) * u r ^ 2
      have : ya j i*u (gr c i)^2=yy j i*u (gr c i)^2 := by
        by_cases n : nd j i=0; simp [ya,n]; /-> n : ¬nd j i = 0 -/ simp [N i (mem_range.2 hi) n]
      rw [← intervalIntegral.integral_add_adjacent_intervals (b:=gr c i) (Continuous.intervalIntegrable (by fun_prop) _ _) (Continuous.intervalIntegrable (by fun_prop) _ _)]
      --> ⊢ yy j (i + 1) * u (gr c (i + 1)) ^ 2 ≤ (∫ (x : ℝ) in 0..gr c i, ck j * x ^ 2 * d x ^ 2 + (ck j * la (cl j) + QB c v x) * u x ^ 2) + ∫ (x : ℝ) in gr c i..gr c (i + 1), ck j * x ^ 2 * d x ^ 2 + (ck j * la (cl j) + QB c v x) * u x ^ 2
      linarith [ih (by omega)]
  rw [← e]; /-> ⊢ 0 ≤ ∫ (r : ℝ) in 0..gr c ng, ck j * r ^ 2 * d r ^ 2 + (ck j * la (cl j) + QB c v r) * u r ^ 2 -/ exact le_trans (by positivity) (K _ le_rfl)
def BI (c κ v) (f : Space → ℝ) (x : Space) := κ*∑ k, fderiv ℝ f x (ee k)^2+(VB c v ‖x-Rn c‖-ZZ c/‖x-Rn c‖)*f x^2
lemma ballC (F : Facts) {k c} (hk : k< nk+1) (h : c<2) : Cod (∑ l ∈ range 3, (2*l+1)*cn (rj k c l)) fun f : DD => 0≤∫ x in Metric.closedBall (Rn c) (rad c), BI c (rk k) (rv k) f x := by
  have H := (F.2.2.2.2.1 k hk).2.2.2 c h
  --> H : ∀ l < 3, rj k c l < nc ∧ cc (rj k c l) = c ∧ cl (rj k c l) = l ∧ ck (rj k c l) = rk k ∧ rv k ≤ cv (rj k c l)
  have Y : ∀ j, Yl j<3 := by decide
  have C (j i) : Cod (nd (rj k c (Yl j)) i) fun f : DD => nd (rj k c (Yl j)) i≠0 → uu (fun x => f.1 (x+Rn c)) j (gr c i)=0 := by
    by_cases n : nd (rj k c (Yl j)) i=0; /-> n : nd (rj k c (Yl j)) i = 0 -/ exact .triv (by simp [n])
    --> n : ¬nd (rj k c (Yl j)) i = 0
    have I (f : DD) := spI (f:=fun x => f.1 (gr c i•x.1+Rn c)*(YY j).1 x) (((Dc f).comp (by fun_prop)).mul ((Ss _).continuous.comp continuous_subtype_val))
    --> I : ∀ (f : ↥DD), HI (fun x => ↑f (gr c i • ↑x + Rn c) * ↑(YY j) ↑x) (∫ (x : ↑Sp), ↑f (gr c i • ↑x + Rn c) * ↑(YY j) ↑x)
    exact (Cod.lin (fun f : DD => uu (fun x => f.1 (x+Rn c)) j (gr c i)) (fun f g => (((I f).add (I g)).to (fun x => (add_mul ..).symm) rfl).2) fun a f => (((I f).mul a).to (fun x => (mul_assoc ..).symm) rfl).2).mono (by omega) fun _ h _ => h
  refine (Cod.all univ fun j _ => Cod.all (range ng) fun i _ => C j i).mono ?_ fun f N => ?_
  --> ⊢ ∑ i, ∑ i_1 ∈ range ng, nd (rj k c (Yl i)) i_1 ≤ ∑ l ∈ range 3, (2 * l + 1) * cn (rj k c l)
  · refine (sum_le_sum fun j _ => (F.2.2.2.1 _ (H _ (Y j)).1).2.2.2.1).trans ?_
    --> ⊢ ∑ i, cn (rj k c (Yl i)) ≤ ∑ l ∈ range 3, (2 * l + 1) * cn (rj k c l)
    simp [Fin.sum_univ_succ,Yl,sum_range_succ]; /-> ⊢ cn (rj k c 0) + (cn (rj k c 1) + (cn (rj k c 1) + (cn (rj k c 1) + (cn (rj k c 2) + (cn (rj k c 2) + (cn (rj k c 2) + (cn (rj k c 2) + cn (rj k c 2)))))))) ≤ cn (rj k c 0) + 3 * cn (rj k c 1) + 5 * cn (rj k c 2) -/ omega
  --> f : ↥DD
  --> N : ∀ i ∈ univ, ∀ i_1 ∈ range ng, nd (rj k c (Yl i)) i_1 ≠ 0 → uu (fun x => ↑f (x + Rn c)) i (gr c i_1) = 0
  --> ⊢ 0 ≤ ∫ (x : Space) in Metric.closedBall (Rn c) (rad c), BI c (rk k) (rv k) (↑f) x
  obtain ⟨a,b,-,d,e⟩ := H 0 (by simp)
  --> a : rj k c 0 < nc;  b : cc (rj k c 0) = c;  d : ck (rj k c 0) = rk k;  e : rv k ≤ cv (rj k c 0)
  have G := F.2.2.2.1 _ a; rw [b,d] at G
  --> G : 0 < rk k ∧ yy (rj k c 0) 0 = 0 ∧ 0 ≤ yy (rj k c 0) ng ∧ ∑ i ∈ range ng, nd (rj k c 0) i ≤ cn (rj k c 0) ∧ ∀ i < ng, 0 ≤ 12 * rk k + qq c i (cv (rj k c 0)) ∧ (yy (rj k c 0) (i + 1) - ya (rj k c 0) i) / (gr c (i + 1) - gr c i) + max (if i = 0 then 0 else |ya (rj k c 0) i| / gr c i) (|yy (rj k c 0) (i + 1)| / gr c (i + 1)) ^ 2 / rk k ≤ rk k * (↑(cl (rj k c 0)) * (↑(cl (rj k c 0)) + 1)) + qq c i (cv (rj k c 0))
  have := _root_.ball (f:=fun x => f.1 (x+Rn c)) (f.2.1.comp (contDiff_id.add contDiff_const)) G.1.le (rads F h).1.le (V:=fun r => VB c (rv k) r-ZZ c/r) (QBc F h (rv k)) (fun r => by unfold QB; by_cases z : r=0; simp [z]; field_simp) (fun r hr => by
    --> r : ℝ;  hr : r ∈ Set.Icc 0 (rad c)  ⊢ 0 ≤ 12 * rk k + QB c (rv k) r
    obtain ⟨i,hi,u,v⟩ := cell (gr c) F.2.1.1 ((grs F h).2.1.le.trans hr.1) (hr.2.trans (grs F h).2.2.ge)
    --> i : ℕ;  hi : i < ng;  u : gr c i ≤ r;  v : r ≤ gr c (i + 1)
    linarith [(G.2.2.2.2 i hi).1,QBq F h hi e u v]) fun j D cd du => by
    --> j : Fin 9;  D : ℝ → ℝ;  cd : Continuous D
    --> du : ∀ (r : ℝ), HasDerivAt (uu (fun x => ↑f (x + Rn c)) j) (D r) r
    --> ⊢ 0 ≤ ∫ (r : ℝ) in 0..rad c, rk k * r ^ 2 * D r ^ 2 + (rk k * la (Yl j) + QB c (rv k) r) * uu (fun x => ↑f (x + Rn c)) j r ^ 2
    obtain ⟨a,b,l,d,e⟩ := H _ (Y j)
    --> a : rj k c (Yl j) < nc;  b : cc (rj k c (Yl j)) = c;  l : cl (rj k c (Yl j)) = Yl j
    --> d : ck (rj k c (Yl j)) = rk k;  e : rv k ≤ cv (rj k c (Yl j))
    simpa only [l,d] using radial F a h b e cd du (N j (mem_univ _))
  --> this : 0 ≤ ∫ (x : Space) in Metric.closedBall 0 (rad c), rk k * ∑ k, (fderiv ℝ (fun x => ↑f (x + Rn c)) x) (ee k) ^ 2 + (VB c (rv k) ‖x‖ - ZZ c / ‖x‖) * ↑f (x + Rn c) ^ 2
  rw [← integral_indicator measurableSet_closedBall] at this ⊢
  --> this : 0 ≤ ∫ (x : Space), (Metric.closedBall 0 (rad c)).indicator (fun x => …) x
  --> ⊢ 0 ≤ ∫ (x : Space), (Metric.closedBall (Rn c) (rad c)).indicator (BI c (rk k) (rv k) ↑f) x
  rw [← integral_add_right_eq_self _ (Rn c)]
  --> ⊢ 0 ≤ ∫ (x : Space), (Metric.closedBall (Rn c) (rad c)).indicator (BI c (rk k) (rv k) ↑f) (x + Rn c) ∂volume
  simpa [Set.indicator,BI,fderiv_comp_add_right] using this
lemma KI (f : DD) : HI (fun x => ∑ k, fderiv ℝ f.1 x (ee k)^2) (KK f) := HI.sum _ fun _ _ => .of (sqI (Dc' f _) ((Ds f).fderiv_apply ℝ _))
@[fun_prop] lemma PTc : Continuous PT := by unfold PT; /-> ⊢ Continuous fun x => ∑ c ∈ range 2, PP c ‖x - Rn c‖ -/ fun_prop
lemma locP : Loc fun x => PT x-UU x := (Loc.c PTc).sub locU
def Lv (k : ℕ) (l : ℝ) := Cod k fun f : DD => l*(∫ x, f.1 x^2)≤0.5*KK f+∫ x, (PT x-UU x)*f.1 x^2
lemma oneb (F : Facts) {k} (hk : k< nk+1) (j n) (hn : cod k+(2*j-1)^3≤ n) : Lv n (rv k+(0.5-rk k)*0.394*(j:ℝ)^2) := by
  refine ((Cod.all (range 2) fun c h => ballC F hk (mem_range.1 h)).and (poinc j)).mono hn fun f ⟨a,b⟩ => ?_
  --> f : ↥DD
  --> x✝ : (∀ i ∈ range 2, 0 ≤ ∫ (x : Space) in Metric.closedBall (Rn i) (rad i), BI i (rk k) (rv k) (↑f) x) ∧ 0.394 * ↑j ^ 2 * ∫ (x : Space), ↑f x ^ 2 ≤ KK ↑f
  --> a : ∀ i ∈ range 2, 0 ≤ ∫ (x : Space) in Metric.closedBall (Rn i) (rad i), BI i (rk k) (rv k) (↑f) x
  --> b : 0.394 * ↑j ^ 2 * ∫ (x : Space), ↑f x ^ 2 ≤ KK ↑f
  --> ⊢ … * ∫ (x : Space), ↑f x ^ 2 ≤ 0.5 * KK ↑f + ∫ (x : Space), (PT x - UU x) * ↑f x ^ 2
  obtain ⟨k1,k2,-⟩ := F.2.2.2.2.1 k hk
  --> k1 : rk k ≤ 0.5;  k2 : rv k ≤ -GG 0 (rad 0) - GG 1 (rad 1)
  have I (c) (h : c ∈ range 2) : HI ((Metric.closedBall (Rn c) (rad c)).indicator (BI c (rk k) (rv k) f)) (∫ x in Metric.closedBall (Rn c) (rad c), BI c (rk k) (rv k) f x) := by
    refine ⟨Integrable.indicator (((KI f).1.const_mul _).add (Loc.sq (Loc.sub (.c ?_) ?_) (Dc f) (Ds f))) measurableSet_closedBall,integral_indicator measurableSet_closedBall⟩
    --> ⊢ Continuous fun x => VB c (rv k) ‖x - Rn c‖
    · have (r : ℝ) : 4.228-min r (rad c)≠0 := by linarith [(rads F (mem_range.1 h)).2,min_le_right r (rad c)]
      unfold VB GG; /-> ⊢ Continuous fun x => PP c ‖x - Rn c‖ - (ga (1 - c) 0 + ga (1 - c) 1 / (4.228 - min ‖x - Rn c‖ (rad c)) + ga (1 - c) 2 / (4.228 - min ‖x - Rn c‖ (rad c)) ^ 3 + ga (1 - c) 3 / (4.228 - min ‖x - Rn c‖ (rad c)) ^ 6) - rv k -/ fun_prop (disch := intro r; simp [this])
    --> ⊢ Loc fun x => ZZ c / ‖x - Rn c‖
    · simpa only [mul_one_div] using (locR (Rn c)).mul (ZZ c)
  have := ((HI.sum _ I).add ((HI.of (sqI (Dc f) (Ds f))).mul (rv k))).le (((KI f).mul (rk k)).add (.of (locP.sq (Dc f) (Ds f)))) fun x => by
    --> x : Space
    --> ⊢ ∑ i ∈ range 2, (Metric.closedBall (Rn i) (rad i)).indicator (BI i (rk k) (rv k) ↑f) x + rv k * ↑f x ^ 2 ≤ rk k * ∑ k, (fderiv ℝ (↑f) x) (ee k) ^ 2 + (PT x - UU x) * ↑f x ^ 2
    have kp : 0≤ rk k := by
      obtain ⟨a,-,-,d,-⟩ := (F.2.2.2.2.1 k hk).2.2.2 0 (by simp) 0 (by simp)
      --> a : rj k 0 0 < nc;  d : ck (rj k 0 0) = rk k
      exact d ▸ (F.2.2.2.1 _ a).1.le
    have K : 0≤ rk k*∑ k, fderiv ℝ f.1 x (ee k)^2 := by positivity
    have T := dist_triangle_left (Rn 0) (Rn 1) x; simp only [dist_eq_norm,R01] at T
    --> T : 4.228 ≤ ‖x - Rn 0‖ + ‖x - Rn 1‖
    have S := F.2.1.2.1
    --> S : rad 0 + rad 1 < 4.228
    simp only [PT,UU,sum_range_succ,sum_range_zero,Set.indicator,mem_closedBall_iff_norm,BI,mul_one_div]
    --> ⊢ ((0 + if ‖x - Rn 0‖ ≤ rad 0 then … + (VB 0 (rv k) ‖x - Rn 0‖ - ZZ 0 / ‖x - Rn 0‖) * ↑f x ^ 2 else 0) + if ‖x - Rn 1‖ ≤ rad 1 then rk k * ∑ k, (fderiv ℝ (↑f) x) (ee k) ^ 2 + (VB 1 (rv k) ‖x - Rn 1‖ - ZZ 1 / ‖x - Rn 1‖) * ↑f x ^ 2 else 0) + rv k * ↑f x ^ 2 ≤ rk k * ∑ k, (fderiv ℝ (↑f) x) (ee k) ^ 2 + (0 + PP 0 ‖x - Rn 0‖ + PP 1 ‖x - Rn 1‖ - (0 + ZZ 0 / ‖x - Rn 0‖ + ZZ 1 / ‖x - Rn 1‖)) * ↑f x ^ 2
    by_cases r : x ∈ region; swap
    --> r : x ∉ region
    · rw [f.2.2 x r]; /-> ⊢ ((0 + if ‖x - Rn 0‖ ≤ rad 0 then … + … * 0 ^ 2 else 0) + if ‖x - Rn 1‖ ≤ rad 1 then … + … * 0 ^ 2 else 0) + rv k * 0 ^ 2 ≤ … + … * 0 ^ 2 -/ split_ifs <;> linarith
    --> r : x ∈ region
    have n (c) : ‖x-Rn c‖≤9 := by
      obtain ⟨a,b,d⟩ := r
      --> a : |x.ofLp 0| < 2.9;  b : |x.ofLp 1| < 4.1;  d : |x.ofLp 2| < 4.8
      rw [abs_lt] at a b d
      --> a : -2.9 < x.ofLp 0 ∧ x.ofLp 0 < 2.9;  b : -4.1 < x.ofLp 1 ∧ x.ofLp 1 < 4.1
      --> d : -4.8 < x.ofLp 2 ∧ x.ofLp 2 < 4.8
      apply le_of_sq_le_sq _ (by norm_num)
      --> ⊢ ‖x - Rn c‖ ^ 2 ≤ 9 ^ 2
      rw [nsq,Fin.sum_univ_three]; simp [Rn,Numerics.pos]
      --> ⊢ x.ofLp 0 ^ 2 + x.ofLp 1 ^ 2 + (x.ofLp 2 - if c = 0 then -1.753 else 2.475) ^ 2 ≤ 9 ^ 2
      split_ifs <;> linarith [sq_lt_sq' a.1 a.2,sq_lt_sq' b.1 b.2,sq_lt_sq' d.1 d.2]
    have o (c s) (h : c<2) (a : rad c≤ s) (b : s≤‖x-Rn c‖) := mul_le_mul_of_nonneg_right (outs F h a b (n c)) (sq_nonneg (f.1 x))
    --> o : ∀ (c : ℕ) (s : ℝ), c < 2 → rad c ≤ s → s ≤ ‖x - Rn c‖ → -GG c s * ↑f x ^ 2 ≤ (PP c ‖x - Rn c‖ - ZZ c / ‖x - Rn c‖) * ↑f x ^ 2
    split_ifs with u v v
    --> u : ‖x - Rn 0‖ ≤ rad 0;  v : ‖x - Rn 1‖ ≤ rad 1  ⊢ 0 + (… + …) + (… + …) + rv k * ↑f x ^ 2 ≤ …
    · linarith
    --> u : ‖x - Rn 0‖ ≤ rad 0;  v : ¬‖x - Rn 1‖ ≤ rad 1  ⊢ 0 + (… + …) + 0 + rv k * ↑f x ^ 2 ≤ …
    · rw [VB,min_eq_left u]; /-> ⊢ 0 + (… + (PP 0 ‖x - Rn 0‖ - GG (1 - 0) (4.228 - ‖x - Rn 0‖) - rv k - ZZ 0 / ‖x - Rn 0‖) * ↑f x ^ 2) + 0 + rv k * ↑f x ^ 2 ≤ … -/ linarith [o 1 (4.228-‖x-Rn 0‖) (by simp) (by linarith) (by linarith)]
    --> u : ¬‖x - Rn 0‖ ≤ rad 0;  v : ‖x - Rn 1‖ ≤ rad 1  ⊢ 0 + 0 + (… + …) + rv k * ↑f x ^ 2 ≤ …
    · rw [VB,min_eq_left v]; /-> ⊢ 0 + 0 + (… + (PP 1 ‖x - Rn 1‖ - GG (1 - 1) (4.228 - ‖x - Rn 1‖) - rv k - ZZ 1 / ‖x - Rn 1‖) * ↑f x ^ 2) + rv k * ↑f x ^ 2 ≤ … -/ linarith [o 0 (4.228-‖x-Rn 1‖) (by simp) (by linarith) (by linarith)]
    --> u : ¬‖x - Rn 0‖ ≤ rad 0;  v : ¬‖x - Rn 1‖ ≤ rad 1  ⊢ 0 + 0 + 0 + rv k * ↑f x ^ 2 ≤ …
    · linarith [o 0 _ (by simp) le_rfl (by linarith),o 1 _ (by simp) le_rfl (by linarith),mul_le_mul_of_nonneg_right k2 (sq_nonneg (f.1 x))]
  --> this : (∑ i ∈ range 2, ∫ (x : Space) in Metric.closedBall (Rn i) (rad i), BI i (rk k) (rv k) (↑f) x) + rv k * ∫ (x : Space), ↑f x ^ 2 ≤ rk k * KK ↑f + ∫ (x : Space), (PT x - UU x) * ↑f x ^ 2
  linarith [sum_nonneg a,mul_le_mul_of_nonneg_left b (sub_nonneg.2 k1)]
def LS := ∑ k ∈ range nk, log (1+exp (10*(mu-lev k)))+6/(10*gam)^3/((nk:ℝ)-1)
lemma lgp (x : ℝ) : 0< log (1+exp x) := log_pos (by linarith [exp_pos x])
lemma levels (F : Facts) : ∃ l : ℕ → ℝ, (∀ k, Lv k (l k)) ∧ ∀ s : Finset ℕ, ∑ k ∈ s, log (1+exp (10*(mu-l k)))≤ LS := by
  obtain ⟨a,b,g,m⟩ := F.2.2.2.2.2.1
  --> a : 64000 ≤ nk;  b : cod nk ≤ 1000;  g : 0 < gam;  m : mu ≤ rv nk
  have (k : ℕ) : ∃ l, Lv k l ∧ log (1+exp (10*(mu-l)))≤ if k< nk then log (1+exp (10*(mu-lev k))) else 6/(10*gam)^3*((k:ℝ)^2)⁻¹ := by
    split_ifs with h
    --> h : k < nk  ⊢ ∃ l, Lv k l ∧ log (1 + rexp (10 * (mu - l))) ≤ log (1 + rexp (10 * (mu - lev k)))
    · exact ⟨lev k,oneb F (by omega) _ _ (F.2.2.2.2.1 k (by omega)).2.2.1,le_rfl⟩
    --> h : ¬k < nk  ⊢ ∃ l, Lv k l ∧ log (1 + rexp (10 * (mu - l))) ≤ 6 / (10 * gam) ^ 3 * (↑k ^ 2)⁻¹
    obtain ⟨j,u,v⟩ := Nat.exists_not_and_succ_of_not_zero_of_exists (p:=fun j => k≤27*j^3) (by omega) ⟨k,by have := Nat.le_self_pow (n:=3) (by simp) k; /-> this : k ≤ k ^ 3  ⊢ k ≤ 27 * k ^ 3 -/ omega⟩
    --> j : ℕ;  u : ¬k ≤ 27 * j ^ 3;  v : k ≤ 27 * (j + 1) ^ 3
    refine ⟨_,oneb F (lt_add_one nk) (j+1) k ?_,(log_le_sub_one_of_pos (by positivity)).trans ?_⟩
    --> ⊢ cod nk + (2 * (j + 1) - 1) ^ 3 ≤ k
    · have : j≠0 := by rintro rfl; /-> u : ¬k ≤ 27 * 0 ^ 3;  v : k ≤ 27 * (0 + 1) ^ 3  ⊢ False -/ omega
      have : 2*(j+1)-1≤2*j+1 := by omega
      have j9 : 9≤ j := by by_contra! h; /-> h : j < 9  ⊢ False -/ interval_cases j <;> omega
      nlinarith [Nat.pow_le_pow_left this 3,Nat.mul_le_mul_left (j^2) j9,Nat.mul_le_mul_left j j9]
    --> ⊢ 1 + rexp (10 * (mu - (rv nk + (0.5 - rk nk) * 0.394 * ↑(j + 1) ^ 2))) - 1 ≤ 6 / (10 * gam) ^ 3 * (↑k ^ 2)⁻¹
    generalize j+1=J at v
    --> J : ℕ;  v : k ≤ 27 * J ^ 3
    --> ⊢ 1 + rexp (10 * (mu - (rv nk + (0.5 - rk nk) * 0.394 * ↑J ^ 2))) - 1 ≤ 6 / (10 * gam) ^ 3 * (↑k ^ 2)⁻¹
    have k0 : (0:ℝ)< k := by norm_cast; /-> ⊢ 0 < k -/ omega
    have v : (k:ℝ)≤27*(J:ℝ)^3 := by exact_mod_cast v
    have := pow_div_factorial_le_exp (90*gam*(J:ℝ)^2) (by positivity) 3
    --> this : (90 * gam * ↑J ^ 2) ^ 3 / ↑(Nat.factorial 3) ≤ rexp (90 * gam * ↑J ^ 2)
    calc _ ≤ (exp (90*gam*(J:ℝ)^2))⁻¹ := by rw [add_sub_cancel_left,← exp_neg,exp_le_exp,gam]; /-> ⊢ 10 * (mu - (rv nk + (0.5 - rk nk) * 0.394 * ↑J ^ 2)) ≤ -(90 * ((0.5 - rk nk) * 0.394 / 9) * ↑J ^ 2) -/ linarith
      _ ≤ ((10*gam)^3*(k:ℝ)^2/6)⁻¹ := inv_anti₀ (by positivity) (by
        --> ⊢ (10 * gam) ^ 3 * ↑k ^ 2 / 6 ≤ rexp (90 * gam * ↑J ^ 2)
        norm_num [Nat.factorial] at this
        --> this : (90 * gam * ↑J ^ 2) ^ 3 / 6 ≤ rexp (90 * gam * ↑J ^ 2)
        linarith [show gam^3*(k:ℝ)^2≤ gam^3*(27*(J:ℝ)^3)^2 by gcongr])
      _ = _ := by field_simp
  choose l u v using this
  --> l : ℕ → ℝ;  u : ∀ (k : ℕ), Lv k (l k)
  --> v : ∀ (k : ℕ), log (1 + rexp (10 * (mu - l k))) ≤ if k < nk then log (1 + rexp (10 * (mu - lev k))) else 6 / (10 * gam) ^ 3 * (↑k ^ 2)⁻¹
  refine ⟨l,u,fun s => ?_⟩
  --> s : Finset ℕ
  obtain ⟨n,hn⟩ := s.exists_nat_subset_range
  --> n : ℕ;  hn : s ⊆ range n
  refine (sum_le_sum_of_subset_of_nonneg (hn.trans (range_mono (show n≤ nk+n+1 by omega))) fun _ _ _ => (lgp _).le).trans ((sum_le_sum fun k _ => v k).trans ?_)
  --> ⊢ (∑ i ∈ range (nk + n + 1), if i < nk then log (1 + rexp (10 * (mu - lev i))) else 6 / (10 * gam) ^ 3 * (↑i ^ 2)⁻¹) ≤ LS
  rw [sum_ite,show (range (nk+n+1)).filter (·< nk)=range nk by ext; simp; omega,show (range (nk+n+1)).filter (¬ ·< nk)=Ioc (nk-1) (nk+n) by ext; simp; omega,← mul_sum]
  --> ⊢ ∑ x ∈ range nk, log (1 + rexp (10 * (mu - lev x))) + 6 / (10 * gam) ^ 3 * ∑ i ∈ Ioc (nk - 1) (nk + n), (↑i ^ 2)⁻¹ ≤ LS
  refine add_le_add le_rfl (mul_le_mul_of_nonneg_left ((sum_Ioc_inv_sq_le_sub (by omega) (by omega)).trans ?_) (by positivity))
  --> ⊢ (↑(nk - 1))⁻¹ - (↑(nk + n))⁻¹ ≤ (↑nk - 1)⁻¹
  rw [Nat.cast_pred (by omega)]; /-> ⊢ (↑nk - 1)⁻¹ - (↑(nk + n))⁻¹ ≤ (↑nk - 1)⁻¹ -/ exact sub_le_self _ (by positivity)
def DL (f : DD) : LL := ((Dc f).memLp_of_hasCompactSupport (Ds f)).toLp _
lemma slice (F : Facts) {u f} (h : (Sy u).IsState f) (s : Finset ℕ) (e : ℕ → DD) (l : ℕ → ℝ) (Λ : ℝ) (H : ∀ f : DD, Λ*(∫ x, f.1 x^2)-∑ k ∈ s, (Λ-l k)*(∫ x, (e k).1 x*f.1 x)^2≤0.5*KK f+∫ x, (PT x-UU x)*f.1 x^2) : ∑ i, (Λ-∑ k ∈ s, (Λ-l k)*∫ y, ct f i (DL (e k)) y^2)≤(Sy u).energy f+(CS-408/4.228) := by
  obtain ⟨sm,cs,⟨-,rg⟩,n⟩ := h
  --> sm : ContDiff ℝ (↑⊤) f;  cs : HasCompactSupport f;  n : ∫ (x : Fin 41 → Space), f x ^ 2 = 1
  --> rg : ∀ (x : Fin 41 → Space), f x ≠ 0 → ∀ (i : Fin 41), x i ∈ region
  have c := sm.continuous
  --> c : Continuous f
  have N := HI.nz n one_pos
  --> N : HI (fun x => f x ^ 2) 1
  have I (i : Fin 41) := ((HI.sum univ fun k _ => HI.of (kinI sm cs (Pi.single i (ee k)))).mul 0.5).add (.of (((Loc.c (v:=fun x : Cf 41 => PT (x i)) (by fun_prop)).sub (locUi i)).sq c cs))
  --> I : ∀ (i : Fin 41), HI (fun x => 0.5 * ∑ i_1, (fderiv ℝ f x) (Pi.single i (ee i_1)) ^ 2 + (PT (x i) - UU (x i)) * f x ^ 2) ((0.5 * ∑ i_1, ∫ (x : Cf 41), (fderiv ℝ f x) (Pi.single i (ee i_1)) ^ 2) + ∫ (x : Cf 41), (PT (x i) - UU (x i)) * f x ^ 2)
  have A := HI.sum univ fun i _ => I i
  --> A : HI (fun x => ∑ i, (0.5 * ∑ i_1, (fderiv ℝ f x) (Pi.single i (ee i_1)) ^ 2 + (PT (x i) - UU (x i)) * f x ^ 2)) (∑ i, ((0.5 * ∑ i_1, ∫ (x : Cf 41), (fderiv ℝ f x) (Pi.single i (ee i_1)) ^ 2) + ∫ (x : Cf 41), (PT (x i) - UU (x i)) * f x ^ 2))
  have B := (enI u sm cs).add (N.mul (CS-408/4.228))
  --> B : HI (fun x => kinetic (Sy u).mass f x + (Sy u).potential x * f x ^ 2 + (CS - 408 / 4.228) * f x ^ 2) ((Sy u).energy f + (CS - 408 / 4.228) * 1)
  have := integral_mono_ae A.1 B.1 ((ons F).mono fun x h => by
    --> x : Cf 41;  h : ∑ i, PT (x i) - CS ≤ Vee x
    --> ⊢ (fun x => ∑ i, (0.5 * ∑ i_1, (fderiv ℝ f x) (Pi.single i (ee i_1)) ^ 2 + (PT (x i) - UU (x i)) * f x ^ 2)) x ≤ (fun x => kinetic (Sy u).mass f x + (Sy u).potential x * f x ^ 2 + (CS - 408 / 4.228) * f x ^ 2) x
    simp only [kinE,pot,sum_add_distrib,← mul_sum,← sum_mul,sum_sub_distrib]
    --> ⊢ 0.5 * ∑ i, … + (∑ x_1, PT (x x_1) - ∑ x_1, UU (x x_1)) * f x ^ 2 ≤ 0.5 * ∑ i, ∑ i_1, (fderiv ℝ f x) (Pi.single i (ee i_1)) ^ 2 + (Vee x - ∑ x_1, UU (x x_1) + 408 / 4.228) * f x ^ 2 + (CS - 408 / 4.228) * f x ^ 2
    linarith [mul_le_mul_of_nonneg_right h (sq_nonneg (f x))])
  --> this : ∫ (x : Cf 41), ∑ i, (0.5 * ∑ i_1, (fderiv ℝ f x) (Pi.single i (ee i_1)) ^ 2 + (PT (x i) - UU (x i)) * f x ^ 2) ≤ ∫ (x : Cf 41), kinetic (Sy u).mass f x + (Sy u).potential x * f x ^ 2 + (CS - 408 / 4.228) * f x ^ 2
  rw [A.2,B.2,mul_one] at this
  --> this : ∑ i, ((0.5 * ∑ i_1, ∫ (x : Cf 41), …) + ∫ (x : Cf 41), (PT (x i) - UU (x i)) * f x ^ 2) ≤ (Sy u).energy f + (CS - 408 / 4.228)
  refine le_trans (sum_le_sum fun i _ => ?_) this
  --> i : Fin (40 + 1);  x✝ : i ∈ univ
  --> ⊢ Λ - … ≤ (0.5 * ∑ i_1, ∫ (x : Cf 41), (fderiv ℝ f x) (Pi.single i (ee i_1)) ^ 2) + ∫ (x : Cf 41), (PT (x i) - UU (x i)) * f x ^ 2
  refine le_trans (by rw [mul_one]) ((((N.sl i).mul Λ).sub (HI.sum s fun k _ => (HI.of (sqI (ctc c cs i (DL (e k))) (cts cs i _))).mul (Λ-l k))).le ((I i).sl i) fun y => ?_)
  --> y : Cf 40
  --> ⊢ (Λ * ∫ (z : Space), f (ins i z y) ^ 2) - ∑ i_1 ∈ s, (Λ - l i_1) * ct f i (DL (e i_1)) y ^ 2 ≤ ∫ (z : Space), 0.5 * ∑ i_1, (fderiv ℝ f (ins i z y)) (Pi.single i (ee i_1)) ^ 2 + (PT (ins i z y i) - UU (ins i z y i)) * f (ins i z y) ^ 2
  have q : ContDiff ℝ (⊤:ℕ∞) fun z => f (ins i z y) := sm.comp (contDiff_pi.2 fun j => by
    --> j : Fin (40 + 1)  ⊢ ContDiff ℝ ↑⊤ fun x => ins i x y j
    induction j using i.succAboveCases <;> simp [ins] <;> fun_prop)
  let g : DD := ⟨fun z => f (ins i z y),q,fun z h => by_contra fun n => h (by simpa [ins] using rg _ n i)⟩
  have d (z k) : fderiv ℝ f (ins i z y) (Pi.single i (ee k))=fderiv ℝ g.1 z (ee k) := by
    have a (t:ℝ) : ins i (z+t•ee k) y=ins i z y+t•(Pi.single i (ee k) : Cf 41) := by
      funext j; /-> j : Fin (40 + 1)  ⊢ ins i (z + t • ee k) y j = (ins i z y + t • Pi.single i (ee k)) j -/ induction j using i.succAboveCases <;> simp [ins]
    exact (fdv q (by simpa only [a,zero_smul,add_zero] using ldv sm (ins i z y) (Pi.single i (ee k)) 0)).symm
  have t (k) : ct f i (DL (e k)) y=∫ x, (e k).1 x*g.1 x := integral_congr_ae ((MemLp.coeFn_toLp _).mul (.refl _ _))
  simp only [t]
  --> ⊢ … - ∑ x ∈ s, (Λ - l x) * (∫ (x_1 : Space), ↑(e x) x_1 * ↑g x_1) ^ 2 ≤ …
  refine (H g).trans ((((KI g).mul 0.5).add (.of (locP.sq (Dc g) (Ds g)))).to (fun z => ?_) rfl).2.ge
  --> z : Space  ⊢ 0.5 * ∑ k, (fderiv ℝ (↑g) z) (ee k) ^ 2 + (PT z - UU z) * ↑g z ^ 2 = …
  simp only [d]; /-> ⊢ … = 0.5 * ∑ k, (fderiv ℝ (↑g) z) (ee k) ^ 2 + … -/ simp [g,ins]
def ZS (u : ℕ) := {Z | ∃ (n : ℕ) (ψ : Fin n → Cf 41 → ℝ), (∀ a, (Sy u).IsState (ψ a)) ∧ (∀ a b, a≠b → ∫ x, ψ a x*ψ b x=0) ∧ Z=∑ a, exp (-(Sy u).energy (ψ a)/0.1)}
lemma Z0 (u) : 0 ∈ ZS u := ⟨0,0,by simp,by simp,by simp⟩
lemma Zp {u z} (h : z ∈ ZS u) : 0≤ z := by obtain ⟨_,_,_,_,rfl⟩ := h; /-> w✝ : Fin w✝¹ → Cf 41 → ℝ;  left✝¹ : ∀ (a : Fin w✝¹), (Sy u).IsState (w✝ a);  left✝ : ∀ (a b : Fin w✝¹), a ≠ b → ∫ (x : Cf 41), w✝ a x * w✝ b x = 0  ⊢ 0 ≤ ∑ a, rexp (-(Sy u).energy (w✝ a) / 0.1) -/ positivity
lemma Zb (F : Facts) (z : ℕ → ℝ) (h : ∀ u, z u ∈ ZS u) : ∑ u ∈ range 42, z u≤ exp (-10*(lower-41e-6)) := by
  choose n f st o hz using h
  --> n : ℕ → ℕ;  f : (u : ℕ) → Fin (n u) → Cf 41 → ℝ
  --> st : ∀ (u : ℕ) (a : Fin (n u)), (Sy u).IsState (f u a)
  --> o : ∀ (u : ℕ) (a b : Fin (n u)), a ≠ b → ∫ (x : Cf 41), f u a x * f u b x = 0
  --> hz : ∀ (u : ℕ), z u = ∑ a, rexp (-(Sy u).energy (f u a) / 0.1)
  obtain ⟨l,L,S⟩ := levels F
  --> l : ℕ → ℝ;  L : ∀ (k : ℕ), Lv k (l k)
  --> S : ∀ (s : Finset ℕ), ∑ k ∈ s, log (1 + rexp (10 * (mu - l k))) ≤ LS
  obtain ⟨M,hM⟩ : ∃ M, ∀ k, M≤ l k-1e-6 := ⟨mu-LS/10-1,fun k => by
    --> k : ℕ  ⊢ mu - LS / 10 - 1 ≤ l k - 1e-6
    have := S {k}; rw [sum_singleton] at this
    --> this : log (1 + rexp (10 * (mu - l k))) ≤ LS
    linarith [(le_log_iff_exp_le (by positivity)).2 (show exp (10*(mu-l k))≤1+exp (10*(mu-l k)) by simp)]⟩
  obtain ⟨B,hB⟩ := Finite.exists_le fun p : Σ u : Fin 42, Fin (n u) => (Sy p.1).energy (f p.1 p.2)+(CS-408/4.228)+1-40*M
  --> B : ℝ
  --> hB : ∀ (i : (u : Fin 42) × Fin (n ↑u)), (Sy ↑i.fst).energy (f (↑i.fst) i.snd) + (CS - 408 / 4.228) + 1 - 40 * M ≤ B
  obtain ⟨N,hN⟩ : ∃ N, max B M≤ l N-1e-6 := by
    obtain ⟨N,h⟩ := ((summable_of_sum_le (fun _ => (lgp _).le) S).tendsto_atTop_zero.eventually_lt_const (lgp (10*(mu-max B M-1)))).exists
    --> N : ℕ;  h : log (1 + rexp (10 * (mu - l N))) < log (1 + rexp (10 * (mu - max B M - 1)))
    rw [log_lt_log_iff (by positivity) (by positivity),add_lt_add_iff_left,exp_lt_exp] at h
    --> h : 10 * (mu - l N) < 10 * (mu - max B M - 1)
    exact ⟨N,by linarith⟩
  obtain ⟨s,e,oe,H⟩ := eig locP (fun k => l k-1e-6) (fun k => by simp only [sub_add_cancel]; exact L k) _ N hN
  --> s : Finset ℕ;  e : ℕ → ↥DD
  --> oe : ∀ j ∈ s, ∀ k ∈ s, ∫ (x : Space), ↑(e j) x * ↑(e k) x = if j = k then 1 else 0
  --> H : ∀ (f : ↥DD), (max B M * ∫ (x : Space), ↑f x ^ 2) - ∑ k ∈ s, (max B M - (l k - 1e-6)) * (∫ (x : Space), ↑(e k) x * ↑f x) ^ 2 ≤ 0.5 * KK ↑f + ∫ (x : Space), (PT x - UU x) * ↑f x ^ 2
  let E := fun k : s => DL (e k)
  have O : Orthonormal ℝ E := orthonormal_iff_ite.2 fun i j => by simp only [E,DL,innL,oe _ i.2 _ j.2,Subtype.ext_iff]
  let w := fun k : s => exp (10*(mu-l k))
  let K := 10*(CS-408/4.228)-410*mu+410e-6
  have U (u) (hu : u ∈ range 42) : z u≤ exp K*∑ A : Finset (Bool × s) with (A.filter (·.1=true)).card=u, ∏ k ∈ A, w k.2 := by
    rw [mem_range] at hu
    --> hu : u < 42
    refine le_trans ?_ (mul_le_mul_of_nonneg_left (fermi E u hu O (f u) (fun a => (st u a).2.2.1.1) (fun a => (st u a).1.continuous.memLp_of_hasCompactSupport (st u a).2.1) (orthonormal_iff_ite.2 fun a b => ?_) w (fun _ => (exp_pos _).le) univ) (exp_pos _).le); swap
    --> a b : Fin (n u)  ⊢ inner ℝ (MemLp.toLp (f u a) ⋯) (MemLp.toLp (f u b) ⋯) = if a = b then 1 else 0
    · rw [innL]; split_ifs with h
      --> h : a = b  ⊢ ∫ (x : Cf 41), f u a x * f u b x = 1
      · simpa only [h,sq] using (st u b).2.2.2
      --> h : ¬a = b  ⊢ ∫ (x : Cf 41), f u a x * f u b x = 0
      · exact o u a b h
    --> ⊢ z u ≤ rexp K * ∑ I, (∏ k, w (I k)) * ∑ a, (cof (f u a) fun k => E (I k)) ^ 2
    rw [hz]; simp only [mul_sum]; rw [sum_comm]; refine sum_le_sum fun a _ => ?_
    --> a : Fin (n u);  x✝ : a ∈ univ
    --> ⊢ rexp (-(Sy u).energy (f u a) / 0.1) ≤ ∑ x, rexp K * ((∏ k, w (x k)) * (cof (f u a) fun k => E (x k)) ^ 2)
    have T := st u a
    --> T : (Sy u).IsState (f u a)
    have J := jens E O T.1.continuous T.2.1 T.2.2.2 (fun k => l k-1e-6) (max B M) M ((Sy u).energy (f u a)+(CS-408/4.228)) (fun _ => hM _) (le_max_right _ _) (by have := hB ⟨⟨u,hu⟩,a⟩; dsimp only at this; push_cast; linarith [le_max_left B M]) (by simpa only [← sum_coe_sort s] using slice F T s e _ _ H)
    --> J : rexp (-10 * ((Sy u).energy (f u a) + (CS - 408 / 4.228))) ≤ ∑ I, (∏ k, rexp (-10 * (l ↑(I k) - 1e-6))) * (cof (f u a) fun k => E (I k)) ^ 2
    refine le_trans (le_of_eq ?_) ((mul_le_mul_of_nonneg_left J (exp_pos (10*(CS-408/4.228))).le).trans (le_of_eq ?_))
    --> ⊢ rexp (-(Sy u).energy (f u a) / 0.1) = rexp (10 * (CS - 408 / 4.228)) * rexp (-10 * ((Sy u).energy (f u a) + (CS - 408 / 4.228)))
    · rw [← exp_add]; congr 1; /-> ⊢ -(Sy u).energy (f u a) / 0.1 = 10 * (CS - 408 / 4.228) + -10 * ((Sy u).energy (f u a) + (CS - 408 / 4.228)) -/ ring
    --> ⊢ rexp (10 * (CS - 408 / 4.228)) * ∑ I, (∏ k, rexp (-10 * (l ↑(I k) - 1e-6))) * (cof (f u a) fun k => E (I k)) ^ 2 = …
    rw [mul_sum]; sc; simp only [w,← exp_sum,← mul_assoc,← exp_add]; congr 2
    --> x✝¹ : Fin (40 + 1) → ↥s;  x✝ : x✝¹ ∈ univ
    --> ⊢ 10 * (CS - 408 / 4.228) + ∑ x, -10 * (l ↑(x✝¹ x) - 1e-6) = K + ∑ x, 10 * (mu - l ↑(x✝¹ x))
    simp only [K,← mul_sum,sum_sub_distrib,sum_const,card_univ,Fintype.card_fin]; /-> ⊢ 10 * (CS - 408 / 4.228) + -10 * (∑ x, l ↑(x✝¹ x) - (40 + 1) • 1e-6) = 10 * (CS - 408 / 4.228) - 410 * mu + 410e-6 + 10 * (41 • mu - ∑ x, l ↑(x✝¹ x)) -/ ring
  refine (sum_le_sum U).trans ?_
  --> ⊢ ∑ i ∈ range 42, rexp K * ∑ A with #({x ∈ A | x.1 = true}) = i, ∏ k ∈ A, w k.2 ≤ rexp (-10 * (lower - 41e-6))
  rw [← mul_sum,show -10*(lower-41e-6)=K+(LS+LS) by simp only [K,LS,lower,CS]; ring,exp_add K]
  --> ⊢ rexp K * ∑ i ∈ range 42, ∑ A with #({x ∈ A | x.1 = true}) = i, ∏ k ∈ A, w k.2 ≤ rexp K * rexp (LS + LS)
  refine mul_le_mul_of_nonneg_left ((sum_fiberwise_le_sum_of_sum_fiber_nonneg fun _ _ => by simp only [w]; positivity).trans ?_) (exp_pos _).le
  --> ⊢ ∑ x, ∏ k ∈ x, w k.2 ≤ rexp (LS + LS)
  rw [← powerset_univ,← prod_one_add,Fintype.prod_prod_type,Fintype.prod_bool,exp_add]
  --> ⊢ (∏ y, (1 + w (true, y).2)) * ∏ y, (1 + w (false, y).2) ≤ rexp LS * rexp LS
  have : ∏ k, (1+w k)≤ exp LS := by
    refine le_trans (le_of_eq ?_) (exp_le_exp.2 (S s))
    --> ⊢ ∏ k, (1 + w k) = rexp (∑ k ∈ s, log (1 + rexp (10 * (mu - l k))))
    rw [exp_sum,← prod_coe_sort s]; /-> ⊢ ∏ k, (1 + w k) = ∏ i, rexp (log (1 + rexp (10 * (mu - l ↑i)))) -/ exact prod_congr rfl fun _ _ => (exp_log (by positivity)).symm
  exact mul_self_le_mul_self (by simp only [w]; positivity) this
open Pointwise in
lemma fin (F : Facts) {a b : ℝ} (ha : a≤ lower-41e-6) (b0 : b≤408/4.228) (hb : e0+e1+e2+408/4.228< b) : Claim a ∧ ¬Claim b := by
  have bd (u) (hu : u ∈ range 42) : BddAbove (ZS u) := ⟨exp (-10*(lower-41e-6)),fun z h => by
    --> u : ℕ;  hu : u ∈ range 42;  z : ℝ;  h : z ∈ ZS u  ⊢ z ≤ rexp (-10 * (lower - 41e-6))
    have := Zb F (fun v => if v=u then z else 0) fun v => by split_ifs with e; /-> v : ℕ;  e : v = u  ⊢ z ∈ ZS v -/ exacts [e ▸ h,Z0 _]
    --> this : (∑ u_1 ∈ range 42, if u_1 = u then z else 0) ≤ rexp (-10 * (lower - 41e-6))
    rwa [sum_ite_eq',if_pos hu] at this⟩
  have up : ∑ u ∈ range 42, sSup (ZS u)≤ exp (-10*(lower-41e-6)) := by
    have (u : ℕ) : ∃ z : ℕ → ℝ, (∀ n, z n ∈ ZS u) ∧ (u ∈ range 42 → Filter.Tendsto z .atTop (nhds (sSup (ZS u)))) := by
      by_cases h : u ∈ range 42
      --> h : u ∈ range 42
      · obtain ⟨z,-,a,b⟩ := exists_seq_tendsto_sSup ⟨0,Z0 u⟩ (bd u h); /-> ha : a✝ ≤ lower - 41e-6;  b0 : b✝ ≤ 408 / 4.228;  hb : e0 + e1 + e2 + 408 / 4.228 < b✝;  z : ℕ → ℝ;  a : Filter.Tendsto z Filter.atTop (nhds (sSup (ZS u)));  b : ∀ (n : ℕ), z n ∈ ZS u -/ exact ⟨z,b,fun _ => a⟩
      --> h : u ∉ range 42
      · exact ⟨0,fun _ => Z0 u,fun k => (h k).elim⟩
    choose z a b using this
    --> ha : a✝ ≤ lower - 41e-6;  b0 : b✝ ≤ 408 / 4.228;  hb : e0 + e1 + e2 + 408 / 4.228 < b✝;  z : ℕ → ℕ → ℝ
    --> a : ∀ (u n : ℕ), z u n ∈ ZS u
    --> b : ∀ u ∈ range 42, Filter.Tendsto (z u) Filter.atTop (nhds (sSup (ZS u)))
    exact le_of_tendsto' (tendsto_finset_sum _ b) fun n => Zb F _ fun u => a u n
  obtain ⟨k,A,N⟩ := F.2.2.2.2.2.2.1
  --> k : 0 < kk;  A : ∀ a < nb, 0 < al a;  N : ∀ i < 21, 0 < NO i
  obtain ⟨f,s,e⟩ := upper k A N b0 hb
  --> f : (Fin 41 → Space) → ℝ;  s : (Sy 21).IsState f;  e : (Sy 21).energy f < b
  have lo : exp (-(Sy 21).energy f/0.1)≤∑ u ∈ range 42, sSup (ZS u) := (le_csSup (bd 21 (by simp)) ⟨1,fun _ => f,fun _ => s,fun a b h => (h (Subsingleton.elim _ _)).elim,by simp⟩).trans (single_le_sum (f:=fun u => sSup (ZS u)) (fun u h => le_csSup (bd u h) (Z0 u)) (by simp))
  have p := (exp_pos _).trans_le lo
  --> p : 0 < ∑ u ∈ range 42, sSup (ZS u)
  have q : quantity= -0.1*log (∑ u ∈ range 42, sSup (ZS u)) := rfl
  rw [← log_le_iff_le_exp p] at up; rw [← le_log_iff_exp_le p,div_le_iff₀ (by norm_num)] at lo
  --> up : log (∑ u ∈ range 42, sSup (ZS u)) ≤ -10 * (lower - 41e-6)
  --> lo : -(Sy 21).energy f ≤ log (∑ u ∈ range 42, sSup (ZS u)) * 0.1
  unfold Claim; /-> ⊢ a ≤ quantity ∧ ¬b ≤ quantity -/ constructor <;> linarith

theorem main : Facts → Claim (-1590.4731) ∧ ¬Claim (-1499.02) := by
  intro F
  --> F : Facts
  obtain ⟨a,b⟩ := F.2.2.2.2.2.2.2
  --> a : -1590.473 ≤ lower ∧ e0 + e1 + e2 + 408 / 4.228 < -1499.02;  b : True
  exact fin F (by linarith) (by norm_num) (by linarith)
```
